# Unrestricted Hartree-Fock energy of AlLiH₂: bounds proved in Lean

## Problem

I want rigorous lower and upper bounds on the unrestricted Hartree-Fock energy of the molecule AlLiH₂ (SMILES [Li][AlH2]), in hartree. I mean the global infimum over 9 spin-up and 9 spin-down real orbitals, orthonormal within each spin, with no spatial symmetry imposed. The model is nonrelativistic, with no basis set. The nuclei are fixed points, and the energy includes their repulsion. The Lean file below gives their positions in bohr.

## Result

The exact value is between -754.77 and -138.43. The bounds differ by 82% of the size of the lower one.

## The claim in Lean 4

```lean
import Mathlib

open MeasureTheory

abbrev Space := EuclideanSpace ℝ (Fin 3)

/-- `N` quantum particles: their masses, their potential energy, and a condition on their wave function. -/
structure Particles (N : ℕ) where
  mass : Fin N → ℝ
  potential : (Fin N → Space) → ℝ
  Allowed : ((Fin N → Space) → ℝ) → Prop

def Particles.IsState {N : ℕ} (S : Particles N) (ψ : (Fin N → Space) → ℝ) : Prop :=
  ContDiff ℝ (⊤ : ℕ∞) ψ ∧ HasCompactSupport ψ ∧ S.Allowed ψ ∧ ∫ x, ψ x ^ 2 = 1

noncomputable def kinetic {N : ℕ} (mass : Fin N → ℝ) (ψ : (Fin N → Space) → ℝ)
    (x : Fin N → Space) : ℝ :=
  ∑ i, ∑ k, fderiv ℝ ψ x (Pi.single i (EuclideanSpace.single k 1)) ^ 2 / (2 * mass i)

noncomputable def Particles.energy {N : ℕ} (S : Particles N) (ψ : (Fin N → Space) → ℝ) : ℝ :=
  ∫ x, (kinetic S.mass ψ x + S.potential x * ψ x ^ 2)

noncomputable def Particles.groundEnergy {N : ℕ} (S : Particles N) : ℝ :=
  sInf (S.energy '' {ψ | S.IsState ψ})

/-- The Pauli principle for electrons, of which the first `up` have spin up and the rest spin down. -/
def Pauli {N : ℕ} (up : ℕ) (ψ : (Fin N → Space) → ℝ) : Prop :=
  ∀ i j : Fin N, i ≠ j → (i.val < up ↔ j.val < up) → ∀ x, ψ (x ∘ Equiv.swap i j) = -ψ x

/-- The Coulomb energy of electrons at `x`, among nuclei given as (charge, position). -/
noncomputable def coulomb {N : ℕ} (nuclei : List (ℝ × Space)) (x : Fin N → Space) : ℝ :=
  ∑ i, ((∑ j ∈ Finset.Iio i, 1 / ‖x i - x j‖) - (nuclei.map fun n => n.1 / ‖x i - n.2‖).sum)

/-- The Coulomb repulsion of the nuclei, with each pair counted once. -/
noncomputable def nuclearRepulsion : List (ℝ × Space) → ℝ
  | [] => 0
  | n :: rest => (rest.map fun m => n.1 * m.1 / ‖n.2 - m.2‖).sum + nuclearRepulsion rest

/-- `N` electrons, `up` of them with spin up, among fixed nuclei. -/
noncomputable def molecule (N up : ℕ) (nuclei : List (ℝ × Space)) : Particles N where
  mass _ := 1
  potential x := coulomb nuclei x + nuclearRepulsion nuclei
  Allowed := Pauli up

/-- The same particles, with a further condition on their wave function. -/
def Particles.restrict {N : ℕ} (S : Particles N) (P : ((Fin N → Space) → ℝ) → Prop) : Particles N :=
  { S with Allowed := fun ψ => S.Allowed ψ ∧ P ψ }

/-- The same particles, with `V` added to their potential energy. -/
def Particles.perturb {N : ℕ} (S : Particles N) (V : (Fin N → Space) → ℝ) : Particles N :=
  { S with potential := fun x => S.potential x + V x }

/-- The energy levels, by the min-max principle. They are counted from 0, with multiplicity. -/
noncomputable def Particles.level {N : ℕ} (S : Particles N) (k : ℕ) : ℝ :=
  sInf {E | ∃ ψ : Fin (k + 1) → (Fin N → Space) → ℝ, ∀ c : Fin (k + 1) → ℝ, ∑ a, c a ^ 2 = 1 →
    S.IsState (∑ a, c a • ψ a) ∧ S.energy (∑ a, c a • ψ a) ≤ E}

noncomputable def mean {N : ℕ} (f ψ : (Fin N → Space) → ℝ) : ℝ :=
  ∫ x, f x * ψ x ^ 2

/-- The value of `A` in the ground state, or its least value if there are several: the lower limit of
`A ψ` as the energy of `ψ` tends to the lowest. -/
noncomputable def Particles.groundValue {N : ℕ} (S : Particles N) (A : ((Fin N → Space) → ℝ) → ℝ) : ℝ :=
  sSup {a | ∃ ε > 0, ∀ ψ, S.IsState ψ → S.energy ψ ≤ S.groundEnergy + ε → a ≤ A ψ}

noncomputable def gradientEnergy (φ : Space → ℝ) : ℝ :=
  ∫ r, ∑ k, fderiv ℝ φ r (EuclideanSpace.single k 1) ^ 2 / 2

noncomputable def selfRepulsion (ρ : Space → ℝ) : ℝ :=
  (∫ r, ∫ r', ρ r * ρ r' / ‖r - r'‖) / 2

/-- The classical Coulomb energy of the nuclei and of electrons with the density `ρ`. -/
noncomputable def electrostatic (nuclei : List (ℝ × Space)) (ρ : Space → ℝ) : ℝ :=
  nuclearRepulsion nuclei + selfRepulsion ρ - ∫ r, (nuclei.map fun n => n.1 / ‖r - n.2‖).sum * ρ r

def AreOrbitals {n : ℕ} (φ : Fin n → Space → ℝ) : Prop :=
  (∀ i, ContDiff ℝ (⊤ : ℕ∞) (φ i) ∧ HasCompactSupport (φ i)) ∧
    ∀ i j, ∫ r, φ i r * φ j r = if i = j then 1 else 0

/-- The kinetic and exchange energy of the electrons of one spin. -/
noncomputable def oneSpin {n : ℕ} (φ : Fin n → Space → ℝ) : ℝ :=
  (∑ i, gradientEnergy (φ i)) - ∑ i, ∑ j, selfRepulsion (φ i * φ j)

/-- The energy of the Slater determinant with the spin-up orbitals `α` and the spin-down orbitals `β`. -/
noncomputable def hartreeFock {n m : ℕ} (nuclei : List (ℝ × Space)) (α : Fin n → Space → ℝ)
    (β : Fin m → Space → ℝ) : ℝ :=
  oneSpin α + oneSpin β + electrostatic nuclei fun r => (∑ i, α i r ^ 2) + ∑ i, β i r ^ 2

noncomputable def nuclei : List (ℝ × Space) :=
  [(3, !₂[0, 0, 4.341]), (13, !₂[0, 0, -0.628]), (1, !₂[0, 2.474, -2.432]),
   (1, !₂[0, -2.474, -2.432])]

noncomputable def quantity : ℝ :=
  sInf {E | ∃ (α : Fin 9 → Space → ℝ) (β : Fin 9 → Space → ℝ),
    AreOrbitals α ∧ AreOrbitals β ∧ E = hartreeFock nuclei α β}

def Claim (bound : ℝ) : Prop :=
  bound ≤ quantity
```

No numerical facts are assumed, so `Facts` below is just `True`.

## Proof

Comments that start with `-->` or `/->` are Lean's own output: what is new in the first goal and its hypotheses before the next tactic, apart from very long entries. In them, … is a subterm that hasn't changed since that goal or hypothesis was last shown.

```lean
set_option exponentiation.threshold 999
set_option maxHeartbeats 4000000
set_option maxRecDepth 9999
noncomputable section
structure CC (a:Space→ℝ):Prop where
 c:Continuous a
 s:HasCompactSupport a
lemma CC.i {a} (h:CC a):Integrable a := h.c.integrable_of_hasCompactSupport h.s
lemma CC.l {a f:Space→ℝ} (h:CC a) (g:Continuous f):CC fun x=>f x*a x := ⟨g.mul h.c,h.s.mul_left⟩
lemma CC.q {a} (h:CC a):CC fun x=>a x^2 := by simpa only [sq] using h.l h.c
lemma CC.add {a b} (h:CC a) (g:CC b):CC fun x=>a x+b x := ⟨h.c.add g.c,h.s.add g.s⟩
lemma CC.sum {a:Fin 9→Space→ℝ} (h:∀i,CC (a i)):CC fun x=>∑i,a i x := by
 have := Finset.sum_induction (s:=Finset.univ) a CC (fun _ _ p q=>p.add q) ⟨continuous_const,.zero⟩ (fun i _=>h i)
 --> this : CC (∑ x, a x)
 simpa only [Finset.sum_fn] using this
def HI {X} [MeasureSpace X] (f:X→ℝ) (v:ℝ) := Integrable f ∧ ∫x,f x=v
section
variable {X:Type} [MeasureSpace X] {f g:X→ℝ} {u v:ℝ}
lemma hi (h:Integrable f):HI f (∫x,f x) := ⟨h,rfl⟩
lemma HI.add (h:HI f u) (k:HI g v):HI (fun x=>f x+g x) (u+v) := ⟨h.1.add k.1,by rw [integral_add h.1 k.1,h.2,k.2]⟩
lemma HI.sub (h:HI f u) (k:HI g v):HI (fun x=>f x-g x) (u-v) := ⟨h.1.sub k.1,by rw [integral_sub h.1 k.1,h.2,k.2]⟩
lemma HI.mul (h:HI f u) (c:ℝ):HI (fun x=>c*f x) (c*u) := ⟨h.1.const_mul c,by rw [integral_const_mul,h.2]⟩
lemma HI.sum {n} {f:Fin n→X→ℝ} {u:Fin n→ℝ} (h:∀i,HI (f i) (u i)):HI (fun x=>∑i,f i x) (∑i,u i) := …  -- left out, as it's much like another proof
lemma HI.le (h:HI f u) (k:HI g v) (l:∀x,f x≤g x):u≤v := h.2 ▸ k.2 ▸ integral_mono h.1 k.1 l
lemma HI.eq (h:HI f u) (l:∀x,f x=g x):HI g u := funext l ▸ h
end
lemma ker:∃k:Space→ℝ,Integrable k ∧ ∀x,‖x‖⁻¹≤k x+1 := by
 refine ⟨(Metric.ball 0 1).indicator fun x=>‖x‖⁻¹,?_,fun x=>?_⟩
 --> ⊢ Integrable ((Metric.ball 0 1).indicator fun x => ‖x‖⁻¹) volume
 · rw [integrable_indicator_iff measurableSet_ball]
   --> ⊢ IntegrableOn (fun x => ‖x‖⁻¹) (Metric.ball 0 1) volume
   apply integrableOn_ball_of_norm_le_rpow (C:=1) (α:=1)
   --> ⊢ 1 < ↑(Module.finrank ℝ Space)
   all_goals first | (simp [Real.rpow_neg_one];done) | exact measurable_norm.inv.aestronglyMeasurable
 --> x : Space  ⊢ ‖x‖⁻¹ ≤ (Metric.ball 0 1).indicator (fun x => ‖x‖⁻¹) x + 1
 · by_cases h:‖x‖<1
   --> h : ‖x‖ < 1
   · simp [h]
   --> h : ¬‖x‖ < 1
   · simpa [h] using inv_le_one_of_one_le₀ (not_lt.1 h)
lemma CC.v {a} (h:CC a) (c:Space):Integrable fun x=>‖x-c‖⁻¹*a x := by
 obtain ⟨k,i,l⟩:=ker
 --> k : Space → ℝ;  i : Integrable k volume;  l : ∀ (x : Space), ‖x‖⁻¹ ≤ k x + 1
 obtain ⟨C,b⟩:=h.s.exists_bound_of_continuous h.c
 --> C : ℝ;  b : ∀ (x : Space), ‖a x‖ ≤ C
 have hc:=h.c
 --> hc : Continuous a
 refine (((i.comp_sub_right c).mul_bdd h.i.1 (.of_forall b)).add h.i).mono (Measurable.aestronglyMeasurable (by fun_prop)) (.of_forall fun x=>?_)
 --> x : Space  ⊢ ‖‖x - c‖⁻¹ * a x‖ ≤ ‖((fun x => k (x - c) * a x) + a) x‖
 simp only [Pi.add_apply,←add_one_mul,norm_mul,norm_inv,norm_norm]
 --> ⊢ ‖x - c‖⁻¹ * ‖a x‖ ≤ ‖k (x - c) + 1‖ * ‖a x‖
 gcongr;/-> ⊢ ‖x - c‖⁻¹ ≤ ‖k (x - c) + 1‖ -/ exact (l _).trans (le_abs_self _)
lemma CC.j {a} (h:CC a):HI (fun p:Space×Space=>a p.1*a p.2*‖p.1-p.2‖⁻¹) (2*selfRepulsion a) := by
 obtain ⟨k,i,l⟩:=ker
 --> k : Space → ℝ;  i : Integrable k volume;  l : ∀ (x : Space), ‖x‖⁻¹ ≤ k x + 1
 obtain ⟨C,b⟩:=h.s.exists_bound_of_continuous h.c
 --> C : ℝ;  b : ∀ (x : Space), ‖a x‖ ≤ C
 have hc:=h.c
 --> hc : Continuous a
 have I:Integrable (fun p:Space×Space=>a p.1*a p.2*‖p.1-p.2‖⁻¹) (volume.prod volume) := by
  refine (((h.i.convolution_integrand (ContinuousLinearMap.mul ℝ ℝ) i).bdd_mul (f:=fun p=>a p.1) (hc.comp continuous_fst).aestronglyMeasurable (.of_forall fun p=>b p.1)).add (h.i.mul_prod h.i)).mono (Measurable.aestronglyMeasurable (by fun_prop)) (.of_forall fun x=>?_)
  --> x : Space × Space
  --> ⊢ ‖a x.1 * a x.2 * ‖x.1 - x.2‖⁻¹‖ ≤ ‖((fun x => a x.1 * ((ContinuousLinearMap.mul ℝ ℝ) (a x.2)) (k (x.1 - x.2))) + fun z => a z.1 * a z.2) x‖
  simp only [Pi.add_apply,ContinuousLinearMap.mul_apply',←mul_assoc,←mul_add_one,norm_mul,norm_inv,norm_norm]
  --> ⊢ ‖a x.1‖ * ‖a x.2‖ * ‖x.1 - x.2‖⁻¹ ≤ ‖a x.1‖ * ‖a x.2‖ * ‖k (x.1 - x.2) + 1‖
  gcongr;/-> ⊢ ‖x.1 - x.2‖⁻¹ ≤ ‖k (x.1 - x.2) + 1‖ -/ exact (l _).trans (le_abs_self _)
 refine ⟨I,(integral_prod _ I).trans ?_⟩
 --> ⊢ ∫ (x : Space) (y : Space), a (x, y).1 * a (x, y).2 * ‖(x, y).1 - (x, y).2‖⁻¹ = 2 * selfRepulsion a
 simp only [selfRepulsion,div_eq_mul_inv];/-> ⊢ ∫ (x : Space) (y : Space), a x * a y * ‖x - y‖⁻¹ = 2 * ((∫ (r : Space) (r' : Space), a r * a r' * ‖r - r'‖⁻¹) * 2⁻¹) -/ ring
abbrev Orb:=Fin 9→Space→ℝ
def rho (a b:Orb) (x:Space):=(∑i,a i x^2)+∑i,b i x^2
def PP (a b:Orb) (x y:Space):=rho a b x*rho a b y-(∑i,a i x*a i y)^2-(∑i,b i x*b i y)^2
def WW (a b:Orb) (Q:(Space→ℝ)→ℝ):=Q (rho a b)-(∑i,∑j,Q (a i*a j))-∑i,∑j,Q (b i*b j)
lemma pp (a b x y):0≤PP a b x y := by
 have h:=fun a:Orb=>Finset.sum_mul_sq_le_sq_mul_sq .univ (a · x) (a · y)
 --> h : ∀ (a : Orb), (∑ i, a i x * a i y) ^ 2 ≤ (∑ i, a i x ^ 2) * ∑ i, a i y ^ 2
 have k (a b:Orb):0≤(∑i,a i x^2)*∑i,b i y^2 := by positivity
 unfold PP rho;/-> ⊢ 0 ≤ (∑ i, a i x ^ 2 + ∑ i, b i x ^ 2) * (∑ i, a i y ^ 2 + ∑ i, b i y ^ 2) - (∑ i, a i x * a i y) ^ 2 - (∑ i, b i x * b i y) ^ 2 -/ linarith [h a,h b,k a b,k b a]
section
variable {a b:Orb} (A:AreOrbitals a) (B:AreOrbitals b)
include A
lemma oc (i):CC (a i):=⟨(A.1 i).1.continuous,(A.1 i).2⟩
lemma oo (i j):HI (fun x=>a i x*a j x) (if i=j then 1 else 0):=⟨((oc A j).l (oc A i).c).i,A.2 i j⟩
lemma bes {f:Space→ℝ} (h:Continuous f) (i):∑j,(∫x,f x*(a i x*a j x))^2≤∫x,f x^2*a i x^2 := by
 let c:=fun j=>∫x,f x*(a i x*a j x)
 have p (j):HI _ (c j):=hi (((oc A j).l (oc A i).c).l h).i
 --> p : ∀ (j : Fin 9), HI (fun x => f x * (a i x * a j x)) (c j)
 have q:=(HI.sum fun j=>HI.sum fun k=>(oo A j k).mul (c j*c k)).eq (g:=fun x=>(∑j,c j*a j x)^2) (by
  --> ⊢ ∀ (x : Space), ∑ i, ∑ i_1, c i * c i_1 * (a i x * a i_1 x) = (∑ j, c j * a j x) ^ 2
  intro x;rw [sq,Finset.sum_mul_sum];congr! 2;/-> x : Space;  a✝¹ : x✝¹ ∈ Finset.univ;  a✝ : x✝ ∈ Finset.univ  ⊢ c x✝¹ * c x✝ * (a x✝¹ x * a x✝ x) = c x✝¹ * a x✝¹ x * (c x✝ * a x✝ x) -/ ring)
 --> q : HI (fun x => (∑ j, c j * a j x) ^ 2) (∑ i, ∑ i_1, c i * c i_1 * if i = i_1 then 1 else 0)
 have r:=(HI.sum fun j=>(p j).mul (c j)).eq (g:=fun x=>f x*a i x*∑j,c j*a j x) (by
  --> ⊢ ∀ (x : Space), ∑ i_1, c i_1 * (f x * (a i x * a i_1 x)) = f x * a i x * ∑ j, c j * a j x
  intro x;rw [Finset.mul_sum];congr! 1;/-> x : Space;  a✝ : x✝ ∈ Finset.univ  ⊢ c x✝ * (f x * (a i x * a x✝ x)) = f x * a i x * (c x✝ * a x✝ x) -/ ring)
 --> r : HI (fun x => f x * a i x * ∑ j, c j * a j x) (∑ i, c i * c i)
 have t:=((r.mul 2).sub q).le (hi ((oc A i).q.l (f:=fun x=>f x^2) (h.pow 2)).i) (fun x=>by nlinarith [sq_nonneg (f x*a i x-∑j,c j*a j x)])
 --> t : (2 * ∑ i, c i * c i - ∑ i, ∑ i_1, c i * c i_1 * if i = i_1 then 1 else 0) ≤ ∫ (x : Space), f x ^ 2 * a i x ^ 2
 change ∑j,c j^2≤_
 --> ⊢ ∑ j, c j ^ 2 ≤ ∫ (x : Space), f x ^ 2 * a i x ^ 2
 simp [←sq] at t;/-> t : 2 * ∑ x, c x ^ 2 ≤ (∫ (x : Space), f x ^ 2 * a i x ^ 2) + ∑ x, c x ^ 2 -/ linarith
include B
lemma rc:CC (rho a b):=(CC.sum fun i=>(oc A i).q).add (CC.sum fun i=>(oc B i).q)
lemma ri {f:Space→ℝ} (h:Continuous f):HI (fun x=>f x*rho a b x) ((∑i,∫x,f x*a i x^2)+∑i,∫x,f x*b i x^2) :=
 ((HI.sum fun i=>hi ((oc A i).q.l h).i).add (HI.sum fun i=>hi ((oc B i).q.l h).i)).eq (by simp [rho,mul_add,Finset.mul_sum])
lemma rn:HI (rho a b) 18 := by
 have:=ri A B (continuous_const (y:=1))
 --> this : HI (fun x => 1 * rho a b x) ((∑ i, ∫ (x : Space), 1 * a i x ^ 2) + ∑ i, ∫ (x : Space), 1 * b i x ^ 2)
 norm_num [sq,A.2,B.2] at this;/-> this : HI (fun x => rho a b x) 18 -/ exact this
lemma pw (K:Space×Space→ℝ) (Q) (h:∀u,CC u→HI (fun p:Space×Space=>u p.1*u p.2*K p) (Q u)):HI (fun p:Space×Space=>PP a b p.1 p.2*K p) (WW a b Q) := by
 have t {a:Orb} (A:AreOrbitals a):=(HI.sum fun i=>HI.sum fun j=>h (a i*a j) ((oc A j).l (oc A i).c)).eq (g:=fun p=>(∑i,a i p.1*a i p.2)^2*K p) (by
  --> A✝ : AreOrbitals a✝
  --> ⊢ ∀ (x : Space × Space), ∑ i, ∑ i_1, (a i * a i_1) x.1 * (a i * a i_1) x.2 * K x = (∑ i, a i x.1 * a i x.2) ^ 2 * K x
  intro p;rw [sq,Finset.sum_mul_sum];simp only [Finset.sum_mul,Pi.mul_apply];congr! 2;/-> A✝ : AreOrbitals a✝²;  p : Space × Space;  x✝¹ : Fin 9;  a✝¹ : x✝¹ ∈ Finset.univ;  x✝ : Fin 9;  a✝ : x✝ ∈ Finset.univ  ⊢ a x✝¹ p.1 * a x✝ p.1 * (a x✝¹ p.2 * a x✝ p.2) * K p = a x✝¹ p.1 * a x✝¹ p.2 * (a x✝ p.1 * a x✝ p.2) * K p -/ ring)
 --> t : ∀ {a : Orb}, AreOrbitals a → HI (fun p => (∑ i, a i p.1 * a i p.2) ^ 2 * K p) (∑ i, ∑ i_1, Q (a i * a i_1))
 exact (((h _ (rc A B)).sub (t A)).sub (t B)).eq fun p=>by unfold PP;/-> p : Space × Space  ⊢ rho a b p.1 * rho a b p.2 * K p - (∑ i, a i p.1 * a i p.2) ^ 2 * K p - (∑ i, b i p.1 * b i p.2) ^ 2 * K p = (rho a b p.1 * rho a b p.2 - (∑ i, a i p.1 * a i p.2) ^ 2 - (∑ i, b i p.1 * b i p.2) ^ 2) * K p -/ ring
lemma feat {f:Space→ℝ} (h:Continuous f):∃v,HI (fun p:Space×Space=>PP a b p.1 p.2*(f p.1*f p.2)) v ∧ (∫x,f x*rho a b x)^2-(∫x,f x^2*rho a b x)≤v := by
 refine ⟨_,pw A B _ (fun u=>(∫x,f x*u x)^2) fun u U=>?_,?_⟩
 --> u : Space → ℝ;  U : CC u
 --> ⊢ HI (fun p => u p.1 * u p.2 * (f p.1 * f p.2)) ((∫ (x : Space), f x * u x) ^ 2)
 · have:HI (fun p:Space×Space=>(f p.1*u p.1)*(f p.2*u p.2)) ((∫x,f x*u x)^2):=⟨(U.l h).i.mul_prod (U.l h).i,by rw [sq,←integral_prod_mul];/-> ⊢ ∫ (x : Space × Space), (fun p => f p.1 * u p.1 * (f p.2 * u p.2)) x = ∫ (z : Space × Space), f z.1 * u z.1 * (f z.2 * u z.2) ∂volume.prod volume -/ rfl⟩
   exact this.eq fun p=>by ring
 --> ⊢ … ≤ WW a b fun u => (∫ (x : Space), f x * u x) ^ 2
 · rw [(ri A B (f:=fun x=>f x^2) (h.pow 2)).2]
   --> ⊢ … - ((∑ i, ∫ (x : Space), f x ^ 2 * a i x ^ 2) + ∑ i, ∫ (x : Space), f x ^ 2 * b i x ^ 2) ≤ …
   simp only [WW,Pi.mul_apply]
   --> ⊢ … ≤ (∫ (x : Space), f x * rho a b x) ^ 2 - ∑ x, ∑ x_1, (∫ (x_2 : Space), f x_2 * (a x x_2 * a x_1 x_2)) ^ 2 - ∑ x, ∑ x_1, (∫ (x_2 : Space), f x_2 * (b x x_2 * b x_1 x_2)) ^ 2
   linarith [Finset.sum_le_sum (s:=.univ) fun i _=>bes A h i,Finset.sum_le_sum (s:=.univ) fun i _=>bes B h i]
lemma rep {f:Space→ℝ} {g:Fin 4→Space→ℝ} (F:Continuous f) (G:∀i,Continuous (g i)) (d:∀x,∑i,g i x^2=f x^2)
 (l:∀x y,x≠y→1.414*(f x*f y)+0.707*∑i,g i x*g i y≤‖x-y‖⁻¹):
 0.707*(∫x,f x*rho a b x)^2-1.0605*(∫x,f x^2*rho a b x)≤WW a b selfRepulsion := by
 obtain ⟨v,p,q⟩:=feat A B F
 --> v : ℝ;  p : HI (fun p => PP a b p.1 p.2 * (f p.1 * f p.2)) v
 --> q : (∫ (x : Space), f x * rho a b x) ^ 2 - ∫ (x : Space), f x ^ 2 * rho a b x ≤ v
 choose w r s using fun i=>feat A B (G i)
 --> w : Fin 4 → ℝ;  r : ∀ (i : Fin 4), HI (fun p => PP a b p.1 p.2 * (g i p.1 * g i p.2)) (w i)
 --> s : ∀ (i : Fin 4), (∫ (x : Space), g i x * rho a b x) ^ 2 - ∫ (x : Space), g i x ^ 2 * rho a b x ≤ w i
 have I:=(p.mul 1.414).add ((HI.sum r).mul 0.707)
 --> I : HI (fun x => 1.414 * (PP a b x.1 x.2 * (f x.1 * f x.2)) + 0.707 * ∑ i, PP a b x.1 x.2 * (g i x.1 * g i x.2)) (1.414 * v + 0.707 * ∑ i, w i)
 have J:=pw A B _ _ fun u U=>U.j
 --> J : HI (fun p => PP a b p.1 p.2 * ‖p.1 - p.2‖⁻¹) (WW a b fun u => 2 * selfRepulsion u)
 have n:∀ᵐp:Space×Space,p.1≠p.2:=(Measure.ae_prod_iff_ae_ae (measurableSet_eq_fun measurable_fst measurable_snd).compl).2 (.of_forall fun x=>by simp [ae_iff])
 have t:=integral_mono_ae I.1 J.1 (n.mono fun p h=>by
  --> p : Space × Space;  h : p.1 ≠ p.2
  --> ⊢ (fun x => 1.414 * (PP a b x.1 x.2 * (f x.1 * f x.2)) + 0.707 * ∑ i, PP a b x.1 x.2 * (g i x.1 * g i x.2)) p ≤ (fun p => PP a b p.1 p.2 * ‖p.1 - p.2‖⁻¹) p
  simp only [←Finset.mul_sum];/-> ⊢ 1.414 * (PP a b p.1 p.2 * (f p.1 * f p.2)) + 0.707 * (PP a b p.1 p.2 * ∑ i, g i p.1 * g i p.2) ≤ PP a b p.1 p.2 * ‖p.1 - p.2‖⁻¹ -/ linarith [mul_le_mul_of_nonneg_left (l _ _ h) (pp a b p.1 p.2)])
 --> t : ∫ (x : Space × Space), 1.414 * (PP a b x.1 x.2 * (f x.1 * f x.2)) + 0.707 * ∑ i, PP a b x.1 x.2 * (g i x.1 * g i x.2) ≤ ∫ (x : Space × Space), PP a b x.1 x.2 * ‖x.1 - x.2‖⁻¹
 rw [I.2,J.2] at t
 --> t : 1.414 * v + 0.707 * ∑ i, w i ≤ WW a b fun u => 2 * selfRepulsion u
 have e:=((HI.sum fun i=>hi ((rc A B).l (f:=fun x=>g i x^2) ((G i).pow 2)).i).eq (g:=fun x=>f x^2*rho a b x) (fun x=>by rw [←Finset.sum_mul,d])).2
 --> e : ∫ (x : Space), (fun x => f x ^ 2 * rho a b x) x = ∑ i, ∫ (x : Space), g i x ^ 2 * rho a b x
 have z:0≤∑i,(w i+∫x,g i x^2*rho a b x):=Finset.sum_nonneg fun i _=>by linarith [s i,sq_nonneg (∫x,g i x*rho a b x)]
 rw [Finset.sum_add_distrib] at z
 --> z : 0 ≤ ∑ x, w x + ∑ x, ∫ (x_1 : Space), g x x_1 ^ 2 * rho a b x_1
 simp only [WW,←Finset.mul_sum] at t e ⊢;/-> e : ∫ (x : Space), f x ^ 2 * rho a b x = ∑ i, ∫ (x : Space), g i x ^ 2 * rho a b x;  t : 1.414 * v + 0.707 * ∑ i, w i ≤ 2 * selfRepulsion (rho a b) - 2 * ∑ i, ∑ i_1, selfRepulsion (a i * a i_1) - 2 * ∑ i, ∑ i_1, selfRepulsion (b i * b i_1)  ⊢ … ≤ selfRepulsion (rho a b) - ∑ i, ∑ j, selfRepulsion (a i * a j) - ∑ i, ∑ j, selfRepulsion (b i * b j) -/ linarith
end
def ee (k:Fin 3):Space:=EuclideanSpace.single k 1
lemma ric {u:Space→ℝ} (U:ContDiff ℝ (⊤:ℕ∞) u) (S:HasCompactSupport u) (F:Fin 3→Space→ℝ) (h:∀k,ContDiff ℝ 1 (F k)):
 ∫x,(∑k,(fderiv ℝ (F k) x (ee k)-F k x^2)/2)*u x^2≤gradientEnergy u := by
 have C:CC u:=⟨U.continuous,S⟩
 have D (k):CC fun x=>fderiv ℝ u x (ee k):=⟨(U.continuous_fderiv (by simp)).clm_apply continuous_const,S.fderiv_apply ℝ _⟩
 have ud:=U.differentiable (by simp)
 --> ud : Differentiable ℝ u
 have E (k):Continuous fun x=>fderiv ℝ (F k) x (ee k):=((h k).continuous_fderiv (by simp)).clm_apply continuous_const
 have I (k):=(C.q.l (f:=fun x=>(fderiv ℝ (F k) x (ee k)-F k x^2)/2) (((E k).sub ((h k).continuous.pow 2)).div_const 2)).i
 --> I : ∀ (k : Fin 3), Integrable (fun x => ((fderiv ℝ (F k) x) (ee k) - F k x ^ 2) / 2 * u x ^ 2) volume
 simp only [Finset.sum_mul]
 --> ⊢ ∫ (x : Space), ∑ i, ((fderiv ℝ (F i) x) (ee i) - F i x ^ 2) / 2 * u x ^ 2 ≤ gradientEnergy u
 change _≤∫x,∑k,fderiv ℝ u x (ee k)^2/2
 --> ⊢ … ≤ ∫ (x : Space), ∑ k, (fderiv ℝ u x) (ee k) ^ 2 / 2
 rw [integral_finset_sum _ fun k _=>I k,integral_finset_sum _ fun k _=>(D k).q.i.div_const 2]
 --> ⊢ ∑ i, ∫ (a : Space), ((fderiv ℝ (F i) a) (ee i) - F i a ^ 2) / 2 * u a ^ 2 ≤ ∑ i, ∫ (a : Space), (fderiv ℝ u a) (ee i) ^ 2 / 2
 refine Finset.sum_le_sum fun k _=>?_
 --> k : Fin 3;  x✝ : k ∈ Finset.univ
 --> ⊢ ∫ (a : Space), ((fderiv ℝ (F k) a) (ee k) - F k a ^ 2) / 2 * u a ^ 2 ≤ ∫ (a : Space), (fderiv ℝ u a) (ee k) ^ 2 / 2
 have d (x):fderiv ℝ (fun x=>u x^2) x (ee k)=2*u x*fderiv ℝ u x (ee k):=by rw [((ud x).hasFDerivAt.pow 2).fderiv];/-> ⊢ ((2 • u x ^ (2 - 1)) • fderiv ℝ u x) (ee k) = 2 * u x * (fderiv ℝ u x) (ee k) -/ simp
 have j:Integrable fun x=>F k x*fderiv ℝ (fun x=>u x^2) x (ee k):=by
  simp only [d];/-> ⊢ Integrable (fun x => F k x * (2 * u x * (fderiv ℝ u x) (ee k))) volume -/ exact (((D k).l (continuous_const.mul C.c)).l (h k).continuous).i
 have p:=integral_mul_fderiv_eq_neg_fderiv_mul_of_integrable (C.q.l (E k)).i j (C.q.l (h k).continuous).i (fun x _=>(h k).differentiable (by simp) x) (fun x _=>(ud x).pow 2)
 --> p : ∫ (x : Space), F k x * (fderiv ℝ (fun x => u x ^ 2) x) (ee k) = -∫ (x : Space), (fderiv ℝ (F k) x) (ee k) * u x ^ 2
 have:=(hi (I k)).le ((hi ((D k).q.i.div_const 2)).add (((hi j).add (hi (C.q.l (E k)).i)).mul (1/2))) (fun x=>by rw [d];/-> x : Space  ⊢ ((fderiv ℝ (F k) x) (ee k) - F k x ^ 2) / 2 * u x ^ 2 ≤ (fderiv ℝ u x) (ee k) ^ 2 / 2 + 1 / 2 * (F k x * (2 * u x * (fderiv ℝ u x) (ee k)) + (fderiv ℝ (F k) x) (ee k) * u x ^ 2) -/ nlinarith [sq_nonneg (F k x*u x+fderiv ℝ u x (ee k))])
 --> this : ∫ (x : Space), ((fderiv ℝ (F k) x) (ee k) - F k x ^ 2) / 2 * u x ^ 2 ≤ (∫ (x : Space), (fderiv ℝ u x) (ee k) ^ 2 / 2) + 1 / 2 * ((∫ (x : Space), F k x * (fderiv ℝ (fun x => u x ^ 2) x) (ee k)) + ∫ (x : Space), (fderiv ℝ (F k) x) (ee k) * u x ^ 2)
 linarith
def ss (e:ℝ) (c x:Space):=√(‖x-c‖^2+e)
lemma sp {e:ℝ} (h:0<e) (c x):0<ss e c x:=by unfold ss;positivity
lemma sl {e:ℝ} (h:0<e) (c x):‖x-c‖≤ ss e c x:=Real.le_sqrt_of_sq_le (by linarith)
def Good (h d:ℝ→ℝ):=∀s,0<s→ ContDiffAt ℝ 1 h s ∧ HasDerivAt h (d s) s ∧ 0≤h s ∧ s*d s≤h s
lemma fld {h d} (G:Good h d) {e:ℝ} (E:0<e) (c:Space):∃F:Space→Space,(∀k,ContDiff ℝ 1 fun x=>F x k) ∧ ∀x,‖F x‖≤h (ss e c x) ∧ d (ss e c x)+2*(h (ss e c x)/ss e c x)≤∑k,fderiv ℝ (fun x=>F x k) x (ee k) := by
 have S:ContDiff ℝ 1 (ss e c):=(((contDiff_id.sub contDiff_const).norm_sq ℝ).add contDiff_const).sqrt fun x=>by positivity
 refine ⟨fun x=>(h (ss e c x)/ss e c x) • (x-c),fun k=>?_,fun x=>?_⟩
 --> k : Fin 3  ⊢ ContDiff ℝ 1 fun x => ((fun x => (h (ss e c x) / ss e c x) • (x - c)) x).ofLp k
 · exact ((contDiff_iff_contDiffAt.2 fun x=>(G _ (sp E c x)).1.comp x S.contDiffAt).div S fun x=>(sp E c x).ne').mul (show ContDiff ℝ 1 fun x:Space=>x k-c k by fun_prop)
 --> x : Space
 --> ⊢ ‖(fun x => (h (ss e c x) / ss e c x) • (x - c)) x‖ ≤ h (ss e c x) ∧ … ≤ ∑ k, (fderiv ℝ (fun x => ((fun x => (h (ss e c x) / ss e c x) • (x - c)) x).ofLp k) x) (ee k)
 have p:=sp E c x
 --> p : 0 < ss e c x
 obtain ⟨-,D,n,m⟩:=G _ p
 --> D : HasDerivAt h (d (ss e c x)) (ss e c x);  n : 0 ≤ h (ss e c x)
 --> m : ss e c x * d (ss e c x) ≤ h (ss e c x)
 have q:ss e c x^2=‖x-c‖^2+e:=Real.sq_sqrt (by positivity)
 constructor
 --> ⊢ ‖(fun x => (h (ss e c x) / ss e c x) • (x - c)) x‖ ≤ h (ss e c x)
 · rw [norm_smul,Real.norm_of_nonneg (by positivity),div_mul_eq_mul_div,div_le_iff₀ p];gcongr;/-> ⊢ ‖x - c‖ ≤ ss e c x -/ exact sl E c x
 --> ⊢ d (ss e c x) + 2 * (h (ss e c x) / ss e c x) ≤ ∑ k, (fderiv ℝ (fun x => ((fun x => (h (ss e c x) / ss e c x) • (x - c)) x).ofLp k) x) (ee k)
 have s:HasFDerivAt (ss e c) _ x:=((((hasFDerivAt_id (𝕜:=ℝ) x).sub_const c).norm_sq).add_const e).sqrt (by positivity)
 --> s : HasFDerivAt (ss e c) ((1 / (2 * √(‖id x - c‖ ^ 2 + e))) • 2 • (innerSL ℝ) (id x - c) ∘SL ContinuousLinearMap.id ℝ Space) x
 have t (k):fderiv ℝ (fun x=>((h (ss e c x)/ss e c x) • (x-c)) k) x (ee k)=h (ss e c x)/ss e c x+(d (ss e c x)*ss e c x-h (ss e c x))/ss e c x^3*(x-c) k^2:=by
  have z:=(((D.div (hasDerivAt_id _) p.ne').comp_hasFDerivAt x s).mul ((EuclideanSpace.proj (𝕜:=ℝ) k).hasFDerivAt.sub_const (c k))).fderiv
  --> z : fderiv ℝ ((h / id) ∘ ss e c * fun x => (EuclideanSpace.proj k) x - c.ofLp k) x = ((h / id) ∘ ss e c) x • EuclideanSpace.proj k + ((EuclideanSpace.proj k) x - c.ofLp k) • ((d (ss e c x) * id (ss e c x) - h (ss e c x) * 1) / id (ss e c x) ^ 2) • (1 / (2 * √(‖id x - c‖ ^ 2 + e))) • 2 • (innerSL ℝ) (id x - c) ∘SL ContinuousLinearMap.id ℝ Space
  refine (congrArg (fun L:Space→L[ℝ]ℝ=>L (ee k)) z).trans ?_
  --> ⊢ (((h / id) ∘ ss e c) x • EuclideanSpace.proj k + ((EuclideanSpace.proj k) x - c.ofLp k) • ((d (ss e c x) * id (ss e c x) - h (ss e c x) * 1) / id (ss e c x) ^ 2) • (1 / (2 * √(‖id x - c‖ ^ 2 + e))) • 2 • (innerSL ℝ) (id x - c) ∘SL ContinuousLinearMap.id ℝ Space) (ee k) = …
  have w:√(‖x-c‖^2+e)=ss e c x:=rfl
  simp [ee,w,EuclideanSpace.inner_single_right];/-> ⊢ (x.ofLp k - c.ofLp k) * (… / ss e c x ^ 2 * ((ss e c x)⁻¹ * 2⁻¹ * (2 * (x.ofLp k - c.ofLp k)))) = (d (ss e c x) * ss e c x - h (ss e c x)) / ss e c x ^ 3 * (x.ofLp k - c.ofLp k) ^ 2 -/ field_simp
 simp only [t,Finset.sum_add_distrib,←Finset.mul_sum,←EuclideanSpace.real_norm_sq_eq]
 --> ⊢ … ≤ ∑ x_1, h (ss e c x) / ss e c x + (d (ss e c x) * ss e c x - h (ss e c x)) / ss e c x ^ 3 * ‖x - c‖ ^ 2
 rw [eq_sub_of_add_eq q.symm,Fin.sum_univ_three]
 --> ⊢ … ≤ h (ss e c x) / ss e c x + h (ss e c x) / ss e c x + h (ss e c x) / ss e c x + … * (ss e c x ^ 2 - e)
 generalize ss e c x=r at p m
 --> r : ℝ;  p : 0 < r;  m : r * d r ≤ h r
 --> ⊢ d r + 2 * (h r / r) ≤ h r / r + h r / r + h r / r + (d r * r - h r) / r ^ 3 * (r ^ 2 - e)
 field_simp;/-> ⊢ r ^ 2 * (d r * r + 2 * h r) ≤ h r * r ^ 2 * (1 + 1 + 1) + (d r * r - h r) * (r ^ 2 - e) -/ nlinarith [mul_le_mul_of_nonneg_left m E.le]
lemma kin {a b:Orb} (A:AreOrbitals a) (B:AreOrbitals b) {e:ℝ} (E:0<e) (c:Fin 4→Space) (h d:Fin 4→ℝ→ℝ) (G:∀j,Good (h j) (d j)) {V:Space→ℝ} {v} (I:HI (fun x=>V x*rho a b x) v)
 (l:∀x,2*V x≤(∑j,(d j (ss e (c j) x)+2*(h j (ss e (c j) x)/ss e (c j) x)))-(∑j,h j (ss e (c j) x))^2):v≤(∑i,gradientEnergy (a i))+∑i,gradientEnergy (b i) := by
 choose F C P using fun j=>fld (G j) E (c j)
 --> F : Fin 4 → Space → Space;  C : ∀ (j : Fin 4) (k : Fin 3), ContDiff ℝ 1 fun x => (F j x).ofLp k
 --> P : ∀ (j : Fin 4) (x : Space), ‖F j x‖ ≤ h j (ss e (c j) x) ∧ d j (ss e (c j) x) + 2 * (h j (ss e (c j) x) / ss e (c j) x) ≤ ∑ k, (fderiv ℝ (fun x => (F j x).ofLp k) x) (ee k)
 let H:=fun k x=>∑j,F j x k
 have D (k):ContDiff ℝ 1 (H k):=ContDiff.sum fun j _=>C j k
 have W:Continuous fun x=>∑k,(fderiv ℝ (H k) x (ee k)-H k x^2)/2:=continuous_finset_sum _ fun k _=>((((D k).continuous_fderiv (by simp)).clm_apply continuous_const).sub ((D k).continuous.pow 2)).div_const 2
 refine (I.le (ri A B W) fun x=>mul_le_mul_of_nonneg_right ?_ (by unfold rho;positivity)).trans (add_le_add (Finset.sum_le_sum fun i _=>ric (A.1 i).1 (A.1 i).2 H D) (Finset.sum_le_sum fun i _=>ric (B.1 i).1 (B.1 i).2 H D))
 --> x : Space  ⊢ V x ≤ ∑ k, ((fderiv ℝ (H k) x) (ee k) - H k x ^ 2) / 2
 have p:=pow_le_pow_left₀ (norm_nonneg _) (norm_sum_le_of_le .univ fun j _=>(P j x).1) 2
 --> p : ‖∑ b, F b x‖ ^ 2 ≤ (∑ b, h b (ss e (c b) x)) ^ 2
 have q:‖∑j,F j x‖^2=∑k,H k x^2:=by simp [EuclideanSpace.real_norm_sq_eq,H]
 have r:∑k,fderiv ℝ (H k) x (ee k)=∑j,∑k,fderiv ℝ (fun x=>F j x k) x (ee k):=by
  rw [Finset.sum_comm];refine Finset.sum_congr rfl fun k _=>?_
  --> k : Fin 3;  x✝ : k ∈ Finset.univ
  --> ⊢ (fderiv ℝ (H k) x) (ee k) = ∑ x_1, (fderiv ℝ (fun x => (F x_1 x).ofLp k) x) (ee k)
  simp only [H];rw [fderiv_fun_sum fun j _=>(C j k).differentiable (by simp) x];/-> ⊢ (∑ i, fderiv ℝ (fun x => (F i x).ofLp k) x) (ee k) = ∑ x_1, (fderiv ℝ (fun x => (F x_1 x).ofLp k) x) (ee k) -/ simp
 rw [←Finset.sum_div,Finset.sum_sub_distrib]
 --> ⊢ V x ≤ (∑ x_1, (fderiv ℝ (H x_1) x) (ee x_1) - ∑ x_1, H x_1 x ^ 2) / 2
 linarith [l x,Finset.sum_le_sum (s:=.univ) fun j _=>(P j x).2]
lemma exo:∃a:Orb,AreOrbitals a := by
 let c (i:Fin 9):Space:=EuclideanSpace.single 0 (i.val:ℝ)
 let u (i):ContDiffBump (c i):=⟨1/4,1/2,by norm_num,by norm_num⟩
 have C (i):CC (u i):=⟨(u i).continuous,(u i).hasCompactSupport⟩
 have p (i):0<∫x,u i x^2:=(C i).q.c.integral_pos_of_hasCompactSupport_nonneg_nonzero (x:=c i) (C i).q.s (fun x=>sq_nonneg _) (by rw [(u i).one_of_mem_closedBall (by simp [u])];/-> i : Fin 9  ⊢ 1 ^ 2 ≠ 0 -/ simp)
 refine ⟨fun i x=>(√(∫x,u i x^2))⁻¹*u i x,fun i=>⟨contDiff_const.mul (u i).contDiff,(C i).s.mul_left⟩,fun i j=>?_⟩
 --> i j : Fin 9
 --> ⊢ ∫ (r : Space), (fun i x => (√(∫ (x : Space), ↑(u i) x ^ 2))⁻¹ * ↑(u i) x) i r * (fun i x => (√(∫ (x : Space), ↑(u i) x ^ 2))⁻¹ * ↑(u i) x) j r = if i = j then 1 else 0
 split_ifs with h
 --> h : i = j
 --> ⊢ ∫ (r : Space), (fun i x => (√(∫ (x : Space), ↑(u i) x ^ 2))⁻¹ * ↑(u i) x) i r * (fun i x => (√(∫ (x : Space), ↑(u i) x ^ 2))⁻¹ * ↑(u i) x) j r = 1
 · subst h;simp only [←sq,mul_pow,integral_const_mul,inv_pow,Real.sq_sqrt (p i).le];/-> ⊢ (∫ (x : Space), ↑(u i) x ^ 2)⁻¹ * ∫ (a : Space), ↑(u i) a ^ 2 = 1 -/ exact inv_mul_cancel₀ (p i).ne'
 --> h : ¬i = j
 --> ⊢ ∫ (r : Space), (fun i x => (√(∫ (x : Space), ↑(u i) x ^ 2))⁻¹ * ↑(u i) x) i r * (fun i x => (√(∫ (x : Space), ↑(u i) x ^ 2))⁻¹ * ↑(u i) x) j r = 0
 have d:1≤dist (c i) (c j):=by simpa [c] using Nat.pairwise_one_le_dist (Fin.val_ne_of_ne h)
 refine integral_eq_zero_of_ae (.of_forall fun x=>?_)
 --> x : Space  ⊢ (fun r => …) x = 0 x
 by_cases k:1/2≤dist x (c i)
 --> k : 1 / 2 ≤ dist x (c i)
 · simp [(u i).zero_of_le_dist k]
 --> k : ¬1 / 2 ≤ dist x (c i)
 · simp [(u j).zero_of_le_dist (show 1/2≤dist x (c j) by linarith [dist_triangle_left (c i) (c j) x])]
lemma sci {t:ℝ} (T:0<t) (f:Space→ℝ):∫x,t^3*f (t • x)=∫x,f x := by
 rw [integral_const_mul,Measure.integral_comp_smul_of_nonneg volume (hR:=T.le)];/-> ⊢ t ^ 3 * (t ^ Module.finrank ℝ Space)⁻¹ • ∫ (x : Space), f x = ∫ (x : Space), f x -/ simp [T.ne']
lemma scj {t:ℝ} (T:0<t) (f:Space→ℝ):selfRepulsion (fun x=>t^3*f (t • x))=t*selfRepulsion f := by
 unfold selfRepulsion
 --> ⊢ (∫ (r : Space) (r' : Space), (fun x => t ^ 3 * f (t • x)) r * (fun x => t ^ 3 * f (t • x)) r' / ‖r - r'‖) / 2 = t * ((∫ (r : Space) (r' : Space), f r * f r' / ‖r - r'‖) / 2)
 rw [←sci T (fun x=>∫y,f x*f y/‖x-y‖),←mul_div_assoc,←integral_const_mul]
 --> ⊢ … = (∫ (a : Space), t * (t ^ 3 * ∫ (y : Space), f (t • a) * f y / ‖t • a - y‖)) / 2
 congr 2;ext x
 --> x : Space
 --> ⊢ ∫ (r' : Space), (fun x => t ^ 3 * f (t • x)) x * (fun x => t ^ 3 * f (t • x)) r' / ‖x - r'‖ = t * (t ^ 3 * ∫ (y : Space), f (t • x) * f y / ‖t • x - y‖)
 rw [←sci T (fun y=>f (t • x)*f y/‖t • x-y‖),←integral_const_mul,←integral_const_mul]
 --> ⊢ … = ∫ (a : Space), t * (t ^ 3 * (t ^ 3 * (f (t • x) * f (t • a) / ‖t • x - t • a‖)))
 congr 1;ext y
 --> y : Space
 --> ⊢ (fun x => t ^ 3 * f (t • x)) x * (fun x => t ^ 3 * f (t • x)) y / ‖x - y‖ = t * (t ^ 3 * (t ^ 3 * (f (t • x) * f (t • y) / ‖t • x - t • y‖)))
 rw [←smul_sub,norm_smul,Real.norm_of_nonneg T.le];/-> ⊢ … = t * (t ^ 3 * (t ^ 3 * (f (t • x) * f (t • y) / (t * ‖x - y‖)))) -/ field_simp
lemma upp:∃a:Orb,AreOrbitals a ∧ hartreeFock nuclei a a<nuclearRepulsion nuclei+0.01 := by
 obtain ⟨a,A⟩:=exo
 --> a : Orb;  A : AreOrbitals a
 have c:Continuous fun t:ℝ=>2*(t^2*∑i,gradientEnergy (a i))+t*selfRepulsion (rho a a)-2*(t*∑i,∑j,selfRepulsion (a i*a j)):=by fun_prop
 obtain ⟨t,T,l⟩:=((c.tendsto 0).eventually_lt_const (u:=0.01) (by norm_num)).exists_gt
 --> t : ℝ;  T : 0 < t
 --> l : 2 * (t ^ 2 * ∑ i, gradientEnergy (a i)) + t * selfRepulsion (rho a a) - 2 * (t * ∑ i, ∑ j, selfRepulsion (a i * a j)) < 1e-2
 obtain ⟨k,K⟩:∃k:ℝ,k^2=t^3:=⟨_,Real.sq_sqrt (by positivity)⟩
 let b:Orb:=fun i x=>k*a i (t • x)
 refine ⟨b,⟨fun i=>⟨contDiff_const.mul ((A.1 i).1.comp (contDiff_const_smul t)),((A.1 i).2.comp_smul T.ne').mul_left⟩,fun i j=>?_⟩,?_⟩
 --> i j : Fin 9  ⊢ ∫ (r : Space), b i r * b j r = if i = j then 1 else 0
 · rw [←A.2,←sci T (fun x=>a i x*a j x),←K];congr 1;ext x;simp only [b];/-> x : Space  ⊢ k * a i (t • x) * (k * a j (t • x)) = k ^ 2 * (a i (t • x) * a j (t • x)) -/ ring
 --> ⊢ hartreeFock nuclei b b < nuclearRepulsion nuclei + 1e-2
 have g (i):gradientEnergy (b i)=t^2*gradientEnergy (a i):=by
  unfold gradientEnergy;symm;rw [←sci T,←integral_const_mul];congr 1;ext x
  --> x : Space
  --> ⊢ t ^ 2 * (t ^ 3 * ∑ k, (fderiv ℝ (a i) (t • x)) (EuclideanSpace.single k 1) ^ 2 / 2) = ∑ k, (fderiv ℝ (b i) x) (EuclideanSpace.single k 1) ^ 2 / 2
  have d:HasFDerivAt (b i) _ x:=(((A.1 i).1.differentiable (by simp) (t • x)).hasFDerivAt.comp x ((hasFDerivAt_id x).const_smul t)).const_mul k
  --> d : HasFDerivAt (b i) (k • fderiv ℝ (a i) (t • x) ∘SL (t • ContinuousLinearMap.id ℝ Space)) x
  rw [d.fderiv,←K];simp [Fin.sum_univ_three];ring
 have r:(fun x=>(∑i,b i x^2)+∑i,b i x^2)=fun x=>t^3*rho a a (t • x):=by simp [b,rho,mul_pow,K,mul_add,Finset.mul_sum]
 have n:0≤∫x,(nuclei.map fun n=>n.1/‖x-n.2‖).sum*((∑i,b i x^2)+∑i,b i x^2):=integral_nonneg fun x=>by
  --> x : Space
  --> ⊢ 0 x ≤ (List.map (fun n => n.1 / ‖x - n.2‖) nuclei).sum * (∑ i, b i x ^ 2 + ∑ i, b i x ^ 2)
  simp only [nuclei,List.map,List.sum_cons,List.sum_nil,Pi.zero_apply];/-> ⊢ 0 ≤ (3 / ‖x - !₂[0, 0, 4.341]‖ + (13 / ‖x - !₂[0, 0, -0.628]‖ + (1 / ‖x - !₂[0, 2.474, -2.432]‖ + (1 / ‖x - !₂[0, -2.474, -2.432]‖ + 0)))) * (∑ i, b i x ^ 2 + ∑ i, b i x ^ 2) -/ positivity
 have z (i j):selfRepulsion (b i*b j)=t*selfRepulsion (a i*a j):=by
  rw [←scj T,←K];congr 1;ext x;simp only [b,Pi.mul_apply];ring
 simp only [hartreeFock,oneSpin,electrostatic,g,z,←Finset.mul_sum]
 --> ⊢ t ^ 2 * ∑ i, gradientEnergy (a i) - t * ∑ i, ∑ i_1, selfRepulsion (a i * a i_1) + (t ^ 2 * ∑ i, gradientEnergy (a i) - t * ∑ i, ∑ i_1, selfRepulsion (a i * a i_1)) + ((nuclearRepulsion nuclei + selfRepulsion fun r => ∑ i, b i r ^ 2 + ∑ i, b i r ^ 2) - ∫ (r : Space), (List.map (fun n => n.1 / ‖r - n.2‖) nuclei).sum * (∑ i, b i r ^ 2 + ∑ i, b i r ^ 2)) < nuclearRepulsion nuclei + 1e-2
 rw [r,scj T];/-> ⊢ … + (nuclearRepulsion nuclei + t * selfRepulsion (rho a a) - …) < nuclearRepulsion nuclei + 1e-2 -/ linarith

def h0 (s:ℝ):=(46267*s^2/250 + 5733*s/125 + 13)/(50*s^8 + 8123*s^2/250 + 4893*s/1000 + 1)
def d0 (s:ℝ):=(-277602*s^9/5 - 80262*s^8/5 - 5200*s^7 - 146168841*s^2/250000 - 59332*s/125 - 3549/200)/(50*s^8 + 8123*s^2/250 + 4893*s/1000 + 1)^2
def h1 (s:ℝ):=1/(1+s^2)^4
def d1 (s:ℝ):= -(8*s/(1+s^2)^5)
def qq (s:ℝ):=0.1211/(s^2+0.1211^2)
def ff (s:ℝ):=√(qq s)
def ww (s:ℝ):=1.414*(26.27*ff s-0.75*ff s^2)
lemma f2 (s):ff s^2=qq s:=Real.sq_sqrt (by unfold qq;/-> ⊢ 0 ≤ 0.1211 / (s ^ 2 + 0.1211 ^ 2) -/ positivity)
lemma fp (s):0<ff s:=by unfold ff qq;/-> ⊢ 0 < √(0.1211 / (s ^ 2 + 0.1211 ^ 2)) -/ positivity
lemma g0:Good h0 d0:=by
 intro s p
 --> s : ℝ;  p : 0 < s  ⊢ ContDiffAt ℝ 1 h0 s ∧ HasDerivAt h0 (d0 s) s ∧ 0 ≤ h0 s ∧ s * d0 s ≤ h0 s
 have ha:=p.le
 --> ha : 0 ≤ s
 refine ⟨by unfold h0;fun_prop (disch:=positivity),?_,by unfold h0;positivity,?_⟩
 --> ⊢ HasDerivAt h0 (d0 s) s
 · have d:DifferentiableAt ℝ h0 s:=by unfold h0;/-> ⊢ DifferentiableAt ℝ (fun s => (46267 * s ^ 2 / 250 + 5733 * s / 125 + 13) / (50 * s ^ 8 + 8123 * s ^ 2 / 250 + 4893 * s / 1000 + 1)) s -/ fun_prop (disch:=positivity)
   refine d.hasDerivAt.congr_deriv ?_
   --> ⊢ deriv h0 s = d0 s
   unfold h0 d0
   --> ⊢ deriv (fun s => (46267 * s ^ 2 / 250 + 5733 * s / 125 + 13) / (50 * s ^ 8 + 8123 * s ^ 2 / 250 + 4893 * s / 1000 + 1)) s = (-277602 * s ^ 9 / 5 - 80262 * s ^ 8 / 5 - 5200 * s ^ 7 - 146168841 * s ^ 2 / 250000 - 59332 * s / 125 - 3549 / 200) / (50 * s ^ 8 + 8123 * s ^ 2 / 250 + 4893 * s / 1000 + 1) ^ 2
   rw [deriv_fun_div (by fun_prop) (by fun_prop) (by positivity)]
   --> ⊢ (deriv (fun s => … + 13) s * … - (46267 * s ^ 2 / 250 + 5733 * s / 125 + 13) * deriv (fun s => … + 1) s) / (50 * s ^ 8 + 8123 * s ^ 2 / 250 + 4893 * s / 1000 + 1) ^ 2 = (-277602 * s ^ 9 / 5 - 80262 * s ^ 8 / 5 - 5200 * s ^ 7 - 146168841 * s ^ 2 / 250000 - 59332 * s / 125 - 3549 / 200) / (50 * s ^ 8 + 8123 * s ^ 2 / 250 + 4893 * s / 1000 + 1) ^ 2
   congr 1
   --> ⊢ … - … = … - 3549 / 200
   simp (disch:=fun_prop) only [deriv_fun_add,deriv_div_const,deriv_const_mul_field,deriv_pow_field,deriv_const,deriv_id'']
   --> ⊢ (46267 * (↑2 * s ^ (2 - 1)) / 250 + deriv (HMul.hMul 5733) s / 125 + 0) * … - … * (50 * (↑8 * s ^ (8 - 1)) + 8123 * (↑2 * s ^ (2 - 1)) / 250 + deriv (HMul.hMul 4893) s / 1000 + 0) = …
   norm_num;/-> ⊢ (46267 * (2 * s) / 250 + 5733 / 125) * … - … * (50 * (8 * s ^ 7) + 8123 * (2 * s) / 250 + 4893 / 1000) = -(277602 * s ^ 9) / 5 - 80262 * s ^ 8 / 5 - 5200 * s ^ 7 - 146168841 * s ^ 2 / 250000 - 59332 * s / 125 - 3549 / 200 -/ ring
 --> ⊢ s * d0 s ≤ h0 s
 have z:0≤ 323869*s^10/5 + 91728*s^9/5 + 5850*s^8 + 375826841*s^4/62500 + 46569159*s^3/15625 + 163316569*s^2/125000 + 63609*s/500 + 13:=(by have z (u v:ℝ) (_:0≤u) (_:0≤v):0≤13*u^0+63609/500*u^1+163316569/125000*u^2+46569159/15625*u^3+375826841/62500*u^4+0*u^5+0*u^6+0*u^7+5850*u^8+91728/5*u^9+323869/5*u^10:=(by positivity);/-> ⊢ 0 ≤ 323869 * s ^ 10 / 5 + 91728 * s ^ 9 / 5 + 5850 * s ^ 8 + 375826841 * s ^ 4 / 62500 + 46569159 * s ^ 3 / 15625 + 163316569 * s ^ 2 / 125000 + 63609 * s / 500 + 13 -/ exact (z _ _ (sub_nonneg.2 ha) le_rfl).trans_eq (by ring))
 refine sub_nonneg.1 ((div_nonneg z (sq_nonneg (50*s^8 + 8123*s^2/250 + 4893*s/1000 + 1))).trans_eq ?_)
 --> ⊢ (323869 * s ^ 10 / 5 + 91728 * s ^ 9 / 5 + 5850 * s ^ 8 + 375826841 * s ^ 4 / 62500 + 46569159 * s ^ 3 / 15625 + 163316569 * s ^ 2 / 125000 + 63609 * s / 500 + 13) / (50 * s ^ 8 + 8123 * s ^ 2 / 250 + 4893 * s / 1000 + 1) ^ 2 = h0 s - s * d0 s
 unfold h0 d0;field_simp;ring
lemma g1 (z:ℝ) (Z:0<z):Good (fun s=>z*h1 s) (fun s=>z*d1 s):=by
 intro s p
 --> s : ℝ;  p : 0 < s
 --> ⊢ ContDiffAt ℝ 1 (fun s => z * h1 s) s ∧ HasDerivAt (fun s => z * h1 s) ((fun s => z * d1 s) s) s ∧ 0 ≤ (fun s => z * h1 s) s ∧ s * (fun s => z * d1 s) s ≤ (fun s => z * h1 s) s
 unfold h1 d1
 --> ⊢ ContDiffAt ℝ 1 (fun s => z * (1 / (1 + s ^ 2) ^ 4)) s ∧ HasDerivAt (fun s => z * (1 / (1 + s ^ 2) ^ 4)) ((fun s => z * -(8 * s / (1 + s ^ 2) ^ 5)) s) s ∧ 0 ≤ (fun s => z * (1 / (1 + s ^ 2) ^ 4)) s ∧ s * (fun s => z * -(8 * s / (1 + s ^ 2) ^ 5)) s ≤ (fun s => z * (1 / (1 + s ^ 2) ^ 4)) s
 refine ⟨by fun_prop (disch:=positivity),?_,by positivity,?_⟩
 --> ⊢ HasDerivAt (fun s => z * (1 / (1 + s ^ 2) ^ 4)) ((fun s => z * -(8 * s / (1 + s ^ 2) ^ 5)) s) s
 · refine (((hasDerivAt_const s (1:ℝ)).div (((hasDerivAt_pow 2 s).const_add 1).fun_pow 4) (by positivity)).const_mul z).congr_deriv ?_
   --> ⊢ z * ((0 * (1 + s ^ 2) ^ 4 - 1 * (↑4 * (1 + s ^ 2) ^ (4 - 1) * (↑2 * s ^ (2 - 1)))) / ((1 + s ^ 2) ^ 4) ^ 2) = … s
   push_cast;field_simp;/-> ⊢ 0 * (1 + s ^ 2) - s * 4 * 2 = -(s * 8) -/ ring
 --> ⊢ s * (fun s => z * -(8 * s / (1 + s ^ 2) ^ 5)) s ≤ (fun s => z * (1 / (1 + s ^ 2) ^ 4)) s
 simp only [mul_neg];/-> ⊢ -(s * (z * (8 * s / (1 + s ^ 2) ^ 5))) ≤ z * (1 / (1 + s ^ 2) ^ 4) -/ exact le_trans (b:=0) (neg_nonpos.2 (by positivity)) (by positivity)
lemma fl (s m:ℝ):2*m*qq s/(m^2+qq s)≤ff s:=by
 have:=fp s
 --> this : 0 < ff s
 rw [←f2,div_le_iff₀ (by positivity)];/-> ⊢ 2 * m * ff s ^ 2 ≤ ff s * (m ^ 2 + ff s ^ 2) -/ nlinarith [mul_nonneg this.le (sq_nonneg (m-ff s))]
lemma ft (s:ℝ) (p:0<s):0.34799/(s+0.1211)≤ff s:=by
 apply Real.le_sqrt_of_sq_le
 --> ⊢ (0.34799 / (s + 0.1211)) ^ 2 ≤ qq s
 rw [qq,div_pow,div_le_div_iff₀ (by positivity) (by positivity)];/-> ⊢ 0.34799 ^ 2 * (s ^ 2 + 0.1211 ^ 2) ≤ 0.1211 * (s + 0.1211) ^ 2 -/ nlinarith
lemma t0 (s:ℝ) (p:0<s) (ha:0≤ s) :0≤1-h1 s ∧ 0≤19/10+d1 s/2+h1 s/s-s⁻¹:=⟨(by have z:0≤ s^8 + 4*s^6 + 6*s^4 + 4*s^2:=(by have z (u v:ℝ) (_:0≤u) (_:0≤v):0≤0*u^0+0*u^1+4*u^2+0*u^3+6*u^4+0*u^5+4*u^6+0*u^7+1*u^8:=(by positivity);exact (z _ _ (sub_nonneg.2 ha) le_rfl).trans_eq (by ring));refine (div_nonneg z (show 0≤ (s^2 + 1)^4 by positivity)).trans_eq ?_;clear z;simp only [h0,d0,h1,d1,qq];field_simp;ring),(by have z:0≤ 19*s^10 - 10*s^9 + 95*s^8 - 50*s^7 + 190*s^6 - 100*s^5 + 190*s^4 - 100*s^3 + 95*s^2 - 80*s + 19:=(by rcases le_total s (1) with hb|ha;exact (by rcases le_total s (1/2) with hb|ha;exact (by rcases le_total s (1/4) with hb|ha;exact (by have z (u v:ℝ) (_:0≤u) (_:0≤v):0≤4261723*u^10+v*(53169720*u^9+v*(292410480*u^8+v*(935185280*u^7+v*(1931087360*u^6+v*(2696982528*u^5+v*(2585845760*u^4+v*(1683947520*u^3+v*(714014720*u^2+v*(178257920*u^1+v*(19922944*u^0+v*(0))))))))))):=(by positivity);exact (z _ _ (sub_nonneg.2 ha) (sub_nonneg.2 hb)).trans_eq (by ring));exact (by have z (u v:ℝ) (_:0≤u) (_:0≤v):0≤2042880*u^10+v*(9978880*u^9+v*(17043200*u^8+v*(12968960*u^7+v*(26367360*u^6+v*(96776064*u^5+v*(177804640*u^4+v*(178196800*u^3+v*(102465660*u^2+v*(32064740*u^1+v*(4261723*u^0+v*(0))))))))))):=(by positivity);exact (z _ _ (sub_nonneg.2 ha) (sub_nonneg.2 hb)).trans_eq (by ring)));exact (by have z (u v:ℝ) (_:0≤u) (_:0≤v):0≤274432*u^10+v*(1863680*u^9+v*(5675520*u^8+v*(10159360*u^7+v*(11770240*u^6+v*(9154368*u^5+v*(4792800*u^4+v*(1645520*u^3+v*(348320*u^2+v*(40360*u^1+v*(1995*u^0+v*(0))))))))))):=(by positivity);exact (z _ _ (sub_nonneg.2 ha) (sub_nonneg.2 hb)).trans_eq (by ring)));exact (by have z (u v:ℝ) (_:0≤u) (_:0≤v):0≤268*u^0+1720*u^1+4890*u^2+8470*u^3+10170*u^4+8838*u^5+5650*u^6+2630*u^7+860*u^8+180*u^9+19*u^10:=(by positivity);exact (z _ _ (sub_nonneg.2 ha) le_rfl).trans_eq (by ring)));refine (div_nonneg z (show 0≤ 10*(s^2 + 1)^5 by positivity)).trans_eq ?_;clear z;simp only [h0,d0,h1,d1,qq];field_simp;ring)⟩
lemma t1 (s:ℝ) (p:0<s) (ha:73/50≤ s) :0≤21/2000-h1 s ∧ 0≤7/10+d1 s/2+h1 s/s-s⁻¹:=⟨(by have z:0≤ 21*s^8 + 84*s^6 + 126*s^4 + 84*s^2 - 1979:=(by have z (u v:ℝ) (_:0≤u) (_:0≤v):0≤769089237965701/39062500000000*u^0+735632713548537/97656250000*u^1+51232752301983/3906250000*u^2+537719199171/39062500*u^3+5931926427/625000*u^4+68682999/15625*u^5+835863/625*u^6+6132/25*u^7+21*u^8:=(by positivity);exact (z _ _ (sub_nonneg.2 ha) le_rfl).trans_eq (by ring));refine (div_nonneg z (show 0≤ 2000*(s^2 + 1)^4 by positivity)).trans_eq ?_;clear z;simp only [h0,d0,h1,d1,qq];field_simp;ring),(by have z:0≤ 7*s^10 - 10*s^9 + 35*s^8 - 50*s^7 + 70*s^6 - 100*s^5 + 70*s^4 - 100*s^3 + 35*s^2 - 80*s + 7:=(by have z (u v:ℝ) (_:0≤u) (_:0≤v):0≤823550376604284543/97656250000000000*u^0+310515936965453941/195312500000000*u^1+47576996498437903/7812500000000*u^2+221238727221337/19531250000*u^3+20535862216083/1562500000*u^4+808734039263/78125000*u^5+3570650027/625000*u^6+6892557/3125*u^7+287527/500*u^8+461/5*u^9+7*u^10:=(by positivity);exact (z _ _ (sub_nonneg.2 ha) le_rfl).trans_eq (by ring));refine (div_nonneg z (show 0≤ 10*(s^2 + 1)^5 by positivity)).trans_eq ?_;clear z;simp only [h0,d0,h1,d1,qq];field_simp;/-> ⊢ s * (s * (s * (s * (s * (s * (s * (s * (s * (s * (7 * s - 10) + 35) - 50) + 70) - 100) + 70) - 100) + 35) - 80) + 7) * (1 + s ^ 2) ^ 5 * 2 = (s ^ 2 + 1) ^ 5 * (s * (7 * (1 + s ^ 2) ^ 5 * 2 + -(s * 10 * 8)) + 10 * (1 + s ^ 2) * 2 - 10 * (1 + s ^ 2) ^ 5 * 2) -/ ring)⟩
lemma t2 (s:ℝ) (p:0<s) (ha:113/50≤ s) :0≤1/1250-h1 s ∧ 0≤111/250+d1 s/2+h1 s/s-s⁻¹ := …  -- left out, as it's much like another proof
lemma t3 (s:ℝ) (p:0<s) (ha:84/25≤ s) :0≤1/10000-h1 s ∧ 0≤3/10+d1 s/2+h1 s/s-s⁻¹ := …  -- left out, as it's much like another proof
lemma t4 (s:ℝ) (p:0<s) (ha:104/25≤ s) :0≤1/10000-h1 s ∧ 0≤241/1000+d1 s/2+h1 s/s-s⁻¹ := …  -- left out, as it's much like another proof
lemma r00 (s:ℝ) (p:0<s) (ha:0≤ s) (hb:s≤1/20):0≤15.79+d0 s/2+h0 s/s-13*s⁻¹-(h0 s+1/500)^2/2-1611/1000+ww s:=by
 have y:0≤15.79+d0 s/2+h0 s/s-13*s⁻¹-(h0 s+1/500)^2/2-1611/1000+1.414*(26.27*(2*(281/100)*qq s/((281/100)^2+qq s))-0.75*qq s):=(by have z:0≤ 13994848263475000000000000000000000000*s^20 - 12831162500000000000000000000000000000*s^19 + 3658444404942117409500000000000000000*s^18 - 573130885213250000000000000000000000*s^17 + 48697949166009787893111747500000000*s^16 - … (the rest is mostly numbers)

-- Left out here: 17 repetitive declarations (r01, r02, r03, …, r017).
lemma r0 (s:ℝ) (p:0<s) (ha:0≤ s) (hb:s≤4/5):0≤15.79+d0 s/2+h0 s/s-13*s⁻¹-(h0 s+1/500)^2/2-1611/1000+ww s:=by
 rcases le_total s (1/20) with hb|ha
 exact r00 s p ha hb
 rcases le_total s (3/40) with hb|ha
 exact r01 s p ha hb
 rcases le_total s (1/10) with hb|ha
 exact r02 s p ha hb
 rcases le_total s (1/8) with hb|ha
 exact r03 s p ha hb
 rcases le_total s (3/20) with hb|ha
 … (25 more lines like those above)
 exact r017 s p ha hb
lemma r10 (s:ℝ) (p:0<s) (ha:4/5≤ s) (hb:s≤1):0≤15.79+d0 s/2+h0 s/s-13*s⁻¹-(h0 s+23/1000)^2/2-23/10+ww s := …  -- left out, as it's much like another proof
lemma r11 (s:ℝ) (p:0<s) (ha:1≤ s) (hb:s≤5/4):0≤15.79+d0 s/2+h0 s/s-13*s⁻¹-(h0 s+23/1000)^2/2-23/10+ww s := …  -- left out, as it's much like another proof
lemma r12 (s:ℝ) (p:0<s) (ha:5/4≤ s) (hb:s≤8/5):0≤15.79+d0 s/2+h0 s/s-13*s⁻¹-(h0 s+23/1000)^2/2-23/10+ww s := …  -- left out, as it's much like another proof
lemma r1 (s:ℝ) (p:0<s) (ha:4/5≤ s) (hb:s≤8/5):0≤15.79+d0 s/2+h0 s/s-13*s⁻¹-(h0 s+23/1000)^2/2-23/10+ww s:=by
 rcases le_total s (1) with hb|ha
 --> hb : s ≤ 1
 exact r10 s p ha hb
 --> ha : 1 ≤ s
 rcases le_total s (5/4) with hb|ha
 --> hb : s ≤ 5 / 4
 exact r11 s p ha hb
 --> ha : 5 / 4 ≤ s
 exact r12 s p ha hb
lemma r20 (s:ℝ) (p:0<s) (ha:8/5≤ s) :0≤15.79+d0 s/2+h0 s/s-13*s⁻¹-(h0 s+301/100)^2/2-19/2+ww s := …  -- left out, as it's much like another proof
lemma r2 (s:ℝ) (p:0<s) (ha:8/5≤ s) :0≤15.79+d0 s/2+h0 s/s-13*s⁻¹-(h0 s+301/100)^2/2-19/2+ww s:=by
 exact r20 s p ha 

lemma wm {r s:ℝ} (p:0≤r) (h:r≤ s):ww s≤ww r:=by
 have a:ff s≤ff r:=by unfold ff qq;/-> ⊢ √(0.1211 / (s ^ 2 + 0.1211 ^ 2)) ≤ √(0.1211 / (r ^ 2 + 0.1211 ^ 2)) -/ gcongr
 have b:ff r^2≤9:=by rw [f2,qq,div_le_iff₀ (by positivity)];/-> ⊢ 0.1211 ≤ 9 * (r ^ 2 + 0.1211 ^ 2) -/ nlinarith
 have c:ff r≤3:=by nlinarith
 unfold ww;/-> ⊢ 1.414 * (26.27 * ff s - 0.75 * ff s ^ 2) ≤ 1.414 * (26.27 * ff r - 0.75 * ff r ^ 2) -/ nlinarith
def cc:Fin 4→Space:=![!₂[0,0,-0.628],!₂[0,0,4.341],!₂[0,2.474,-2.432],!₂[0,-2.474,-2.432]]
def zz:Fin 4→ℝ:=![13,3,1,1]
def hh:Fin 4→ℝ→ℝ:=![h0,fun s=>3*h1 s,fun s=>1*h1 s,fun s=>1*h1 s]
def dd:Fin 4→ℝ→ℝ:=![d0,fun s=>3*d1 s,fun s=>1*d1 s,fun s=>1*d1 s]
lemma pt (s:Fin 4→ℝ) (p:∀j,0<s j) (l:∀i j,‖cc i-cc j‖≤ s i+s j):2*((∑j,zz j*(s j)⁻¹)-ww (s 0)-15.79)≤(∑j,(dd j (s j)+2*(hh j (s j)/s j)))-(∑j,hh j (s j))^2:=by
 have l01:4.96≤ s 0+s 1:=le_trans (by rw [EuclideanSpace.norm_eq];apply Real.le_sqrt_of_sq_le;simp [cc,Fin.sum_univ_three];norm_num) (l 0 1)
 have l02:3.06≤ s 0+s 2:=le_trans (by rw [EuclideanSpace.norm_eq];apply Real.le_sqrt_of_sq_le;simp [cc,Fin.sum_univ_three];norm_num) (l 0 2)
 have l03:3.06≤ s 0+s 3:=le_trans (by rw [EuclideanSpace.norm_eq];apply Real.le_sqrt_of_sq_le;simp [cc,Fin.sum_univ_three];norm_num) (l 0 3)
 have l12:7≤ s 1+s 2:=le_trans (by rw [EuclideanSpace.norm_eq];apply Real.le_sqrt_of_sq_le;simp [cc,Fin.sum_univ_three];norm_num) (l 1 2)
 have l13:7≤ s 1+s 3:=le_trans (by rw [EuclideanSpace.norm_eq];apply Real.le_sqrt_of_sq_le;simp [cc,Fin.sum_univ_three];norm_num) (l 1 3)
 have k (g:ℝ) (h:3*h1 (s 1)+h1 (s 2)+h1 (s 3)≤g):(h0 (s 0)+3*h1 (s 1)+h1 (s 2)+h1 (s 3))^2≤(h0 (s 0)+g)^2:=pow_le_pow_left₀ (by have:=p 0;unfold h0 h1;positivity) (by linarith) 2
 simp [Fin.sum_univ_four,zz,hh,dd,mul_div_assoc]
 --> ⊢ 2 * (13 * (s 0)⁻¹ + 3 * (s 1)⁻¹ + (s 2)⁻¹ + (s 3)⁻¹ - ww (s 0) - 15.79) ≤ d0 (s 0) + 2 * (h0 (s 0) / s 0) + (3 * d1 (s 1) + 2 * (3 * (h1 (s 1) / s 1))) + (d1 (s 2) + 2 * (h1 (s 2) / s 2)) + (d1 (s 3) + 2 * (h1 (s 3) / s 3)) - (h0 (s 0) + 3 * h1 (s 1) + h1 (s 2) + h1 (s 3)) ^ 2
 by_cases c:s 0≤0.8
 --> c : s 0 ≤ 0.8
 · have r:=r0 _ (p 0) (by linarith [p 0]) (by linarith [p 0])
   --> r : 0 ≤ 15.79 + d0 (s 0) / 2 + h0 (s 0) / s 0 - 13 * (s 0)⁻¹ - (h0 (s 0) + 1 / 500) ^ 2 / 2 - 1611 / 1000 + ww (s 0)
   obtain ⟨a1,b1⟩:=t4 _ (p 1) (by linarith [p 1])
   --> a1 : 0 ≤ 1 / 10000 - h1 (s 1);  b1 : 0 ≤ 241 / 1000 + d1 (s 1) / 2 + h1 (s 1) / s 1 - (s 1)⁻¹
   obtain ⟨a2,b2⟩:=t2 _ (p 2) (by linarith [p 2])
   --> a2 : 0 ≤ 1 / 1250 - h1 (s 2);  b2 : 0 ≤ 111 / 250 + d1 (s 2) / 2 + h1 (s 2) / s 2 - (s 2)⁻¹
   obtain ⟨a3,b3⟩:=t2 _ (p 3) (by linarith [p 3])
   --> a3 : 0 ≤ 1 / 1250 - h1 (s 3);  b3 : 0 ≤ 111 / 250 + d1 (s 3) / 2 + h1 (s 3) / s 3 - (s 3)⁻¹
   have z:=k 0.002 (by linarith)
   --> z : (h0 (s 0) + 3 * h1 (s 1) + h1 (s 2) + h1 (s 3)) ^ 2 ≤ (h0 (s 0) + 2e-3) ^ 2
   linarith only [z,r,b1,b2,b3]
 --> c : ¬s 0 ≤ 0.8
 by_cases c:s 0≤1.6
 --> c : s 0 ≤ 1.6
 · have r:=r1 _ (p 0) (by linarith [p 0]) (by linarith [p 0])
   --> r : 0 ≤ 15.79 + d0 (s 0) / 2 + h0 (s 0) / s 0 - 13 * (s 0)⁻¹ - (h0 (s 0) + 23 / 1000) ^ 2 / 2 - 23 / 10 + ww (s 0)
   obtain ⟨a1,b1⟩:=t3 _ (p 1) (by linarith [p 1])
   --> a1 : 0 ≤ 1 / 10000 - h1 (s 1);  b1 : 0 ≤ 3 / 10 + d1 (s 1) / 2 + h1 (s 1) / s 1 - (s 1)⁻¹
   obtain ⟨a2,b2⟩:=t1 _ (p 2) (by linarith [p 2])
   --> a2 : 0 ≤ 21 / 2000 - h1 (s 2);  b2 : 0 ≤ 7 / 10 + d1 (s 2) / 2 + h1 (s 2) / s 2 - (s 2)⁻¹
   obtain ⟨a3,b3⟩:=t1 _ (p 3) (by linarith [p 3])
   --> a3 : 0 ≤ 21 / 2000 - h1 (s 3);  b3 : 0 ≤ 7 / 10 + d1 (s 3) / 2 + h1 (s 3) / s 3 - (s 3)⁻¹
   have z:=k 0.023 (by linarith)
   --> z : (h0 (s 0) + 3 * h1 (s 1) + h1 (s 2) + h1 (s 3)) ^ 2 ≤ (h0 (s 0) + 23e-3) ^ 2
   linarith only [z,r,b1,b2,b3]
 --> c : ¬s 0 ≤ 1.6
 by_cases c:s 1≤3.36
 --> c : s 1 ≤ 3.36
 · have r:=r2 _ (p 0) (by linarith [p 0])
   --> r : 0 ≤ 15.79 + d0 (s 0) / 2 + h0 (s 0) / s 0 - 13 * (s 0)⁻¹ - (h0 (s 0) + 301 / 100) ^ 2 / 2 - 19 / 2 + ww (s 0)
   obtain ⟨a1,b1⟩:=t0 _ (p 1) (by linarith [p 1])
   --> a1 : 0 ≤ 1 - h1 (s 1);  b1 : 0 ≤ 19 / 10 + d1 (s 1) / 2 + h1 (s 1) / s 1 - (s 1)⁻¹
   obtain ⟨a2,b2⟩:=t3 _ (p 2) (by linarith [p 2])
   --> a2 : 0 ≤ 1 / 10000 - h1 (s 2);  b2 : 0 ≤ 3 / 10 + d1 (s 2) / 2 + h1 (s 2) / s 2 - (s 2)⁻¹
   obtain ⟨a3,b3⟩:=t3 _ (p 3) (by linarith [p 3])
   --> a3 : 0 ≤ 1 / 10000 - h1 (s 3);  b3 : 0 ≤ 3 / 10 + d1 (s 3) / 2 + h1 (s 3) / s 3 - (s 3)⁻¹
   have z:=k 3.01 (by linarith)
   --> z : (h0 (s 0) + 3 * h1 (s 1) + h1 (s 2) + h1 (s 3)) ^ 2 ≤ (h0 (s 0) + 3.01) ^ 2
   linarith only [z,r,b1,b2,b3]
 --> c : ¬s 1 ≤ 3.36
 · have r:=r2 _ (p 0) (by linarith [p 0])
   --> r : 0 ≤ 15.79 + d0 (s 0) / 2 + h0 (s 0) / s 0 - 13 * (s 0)⁻¹ - (h0 (s 0) + 301 / 100) ^ 2 / 2 - 19 / 2 + ww (s 0)
   obtain ⟨a1,b1⟩:=t3 _ (p 1) (by linarith [p 1])
   --> a1 : 0 ≤ 1 / 10000 - h1 (s 1);  b1 : 0 ≤ 3 / 10 + d1 (s 1) / 2 + h1 (s 1) / s 1 - (s 1)⁻¹
   obtain ⟨a2,b2⟩:=t0 _ (p 2) (by linarith [p 2])
   --> a2 : 0 ≤ 1 - h1 (s 2);  b2 : 0 ≤ 19 / 10 + d1 (s 2) / 2 + h1 (s 2) / s 2 - (s 2)⁻¹
   obtain ⟨a3,b3⟩:=t0 _ (p 3) (by linarith [p 3])
   --> a3 : 0 ≤ 1 - h1 (s 3);  b3 : 0 ≤ 19 / 10 + d1 (s 3) / 2 + h1 (s 3) / s 3 - (s 3)⁻¹
   have z:=k 3.01 (by linarith)
   --> z : (h0 (s 0) + 3 * h1 (s 1) + h1 (s 2) + h1 (s 3)) ^ 2 ≤ (h0 (s 0) + 3.01) ^ 2
   linarith only [z,r,b1,b2,b3]

def gg (i:Fin 4) (x:Space):=ff ‖x‖*(![2*x 0*qq ‖x‖,2*x 1*qq ‖x‖,2*x 2*qq ‖x‖,1-0.2422*qq ‖x‖] i)
lemma ge (x y:Space):∑i,gg i x*gg i y=ff ‖x‖*ff ‖y‖*(1-2*ff ‖x‖^2*ff ‖y‖^2*‖x-y‖^2):=by
 rw [f2,f2]
 --> ⊢ ∑ i, gg i x * gg i y = ff ‖x‖ * ff ‖y‖ * (1 - 2 * qq ‖x‖ * qq ‖y‖ * ‖x - y‖ ^ 2)
 simp [gg,Fin.sum_univ_four,qq,EuclideanSpace.real_norm_sq_eq,Fin.sum_univ_three]
 field_simp;ring
@[fun_prop] lemma qc:Continuous qq:=by unfold qq;/-> ⊢ Continuous fun s => 0.1211 / (s ^ 2 + 0.1211 ^ 2) -/ fun_prop (disch:=intros;/-> x✝ : ℝ  ⊢ x✝ ^ 2 + 0.1211 ^ 2 ≠ 0 -/ positivity)
lemma low {a b:Orb} (A:AreOrbitals a) (B:AreOrbitals b):nuclearRepulsion nuclei-772.14≤hartreeFock nuclei a b:=by
 have F:Continuous fun x:Space=>ff ‖x-cc 0‖:=by unfold ff;/-> ⊢ Continuous fun x => √(qq ‖x - cc 0‖) -/ fun_prop
 have R:=rep A B F (g:=fun i x=>gg i (x-cc 0)) (by intro i;unfold gg ff;fin_cases i <;> simp <;> fun_prop) (fun x=>by simpa [sq] using ge (x-cc 0) (x-cc 0)) (by
  --> ⊢ ∀ (x y : Space), x ≠ y → 1.414 * (ff ‖x - cc 0‖ * ff ‖y - cc 0‖) + 0.707 * ∑ i, gg i (x - cc 0) * gg i (y - cc 0) ≤ ‖x - y‖⁻¹
  intro x y h
  --> x y : Space;  h : x ≠ y
  have d:=norm_pos_iff.2 (sub_ne_zero.2 h)
  --> d : 0 < ‖x - y‖
  have k (t:ℝ) (p:0<t):2.121*t-1.414*t^3≤1:=by nlinarith [mul_nonneg (show 0≤t+1.4142 by linarith) (sq_nonneg (t-0.7071)),mul_nonneg (show 0≤t+1.4144 by linarith) (sq_nonneg (t-0.7072))]
  rw [ge,sub_sub_sub_cancel_right,←one_div,le_div_iff₀ d];/-> ⊢ (… + 0.707 * (ff ‖x - cc 0‖ * ff ‖y - cc 0‖ * (1 - 2 * ff ‖x - cc 0‖ ^ 2 * ff ‖y - cc 0‖ ^ 2 * ‖x - y‖ ^ 2))) * ‖x - y‖ ≤ 1 -/ linarith [k _ (mul_pos (mul_pos (fp ‖x-cc 0‖) (fp ‖y-cc 0‖)) d)])
 --> R : 0.707 * (∫ (x : Space), ff ‖x - cc 0‖ * rho a b x) ^ 2 - 1.0605 * ∫ (x : Space), ff ‖x - cc 0‖ ^ 2 * rho a b x ≤ WW a b selfRepulsion
 have C:=rc A B
 --> C : CC (rho a b)
 have ct:=C.c
 --> ct : Continuous (rho a b)
 have bd {e:ℝ} (E:0<e) (c:Space):∀ᵐx:Space,‖(ss e c x)⁻¹*rho a b x‖≤‖x-c‖⁻¹*rho a b x:=by
  filter_upwards [Measure.ae_ne volume c] with x h
  --> x : Space;  h : x ≠ c
  have n:0≤rho a b x:=by unfold rho;/-> ⊢ 0 ≤ ∑ i, a i x ^ 2 + ∑ i, b i x ^ 2 -/ positivity
  have:=sp E c x
  --> this : 0 < ss e c x
  rw [Real.norm_of_nonneg (by positivity)]
  --> ⊢ (ss e c x)⁻¹ * rho a b x ≤ ‖x - c‖⁻¹ * rho a b x
  exact mul_le_mul_of_nonneg_right (inv_anti₀ (norm_pos_iff.2 (sub_ne_zero.2 h)) (sl E c x)) n
 have ms (e c):AEStronglyMeasurable (fun x=>(ss e c x)⁻¹*rho a b x) volume:=Measurable.aestronglyMeasurable (by unfold ss;/-> e : ℝ;  c : Space  ⊢ Measurable fun x => (√(‖x - c‖ ^ 2 + e))⁻¹ * rho a b x -/ fun_prop)
 have T (c:Space):Filter.Tendsto (fun e=>∫x,(ss e c x)⁻¹*rho a b x) (nhdsWithin 0 (Set.Ioi 0)) (nhds (∫x,‖x-c‖⁻¹*rho a b x)):=by
  refine tendsto_integral_filter_of_dominated_convergence _ (.of_forall fun e=>ms e c) (eventually_nhdsWithin_of_forall fun e E=>bd E c) (C.v c) ?_
  --> ⊢ ∀ᵐ (a_1 : Space), Filter.Tendsto (fun n => (ss n c a_1)⁻¹ * rho a b a_1) (nhdsWithin 0 (Set.Ioi 0)) (nhds (‖a_1 - c‖⁻¹ * rho a b a_1))
  filter_upwards [Measure.ae_ne volume c] with x h
  --> x : Space;  h : x ≠ c
  --> ⊢ Filter.Tendsto (fun n => (ss n c x)⁻¹ * rho a b x) (nhdsWithin 0 (Set.Ioi 0)) (nhds (‖x - c‖⁻¹ * rho a b x))
  have k:Continuous fun e=>ss e c x:=by unfold ss;/-> ⊢ Continuous fun e => √(‖x - c‖ ^ 2 + e) -/ fun_prop
  exact (((k.tendsto' 0 ‖x-c‖ (by simp [ss])).inv₀ (by simpa [sub_eq_zero] using h)).mul_const _).mono_left nhdsWithin_le_nhds
 have L:=le_of_tendsto (b:=(∑i,gradientEnergy (a i))+(∑i,gradientEnergy (b i))+WW a b selfRepulsion+772.14) (tendsto_finset_sum .univ fun j _=>(T (cc j)).const_mul (zz j)) (eventually_nhdsWithin_of_forall fun e (E:0<e)=>by
  --> e : ℝ;  E : 0 < e
  --> ⊢ ∑ c, zz c * ∫ (x : Space), (ss e (cc c) x)⁻¹ * rho a b x ≤ ∑ i, gradientEnergy (a i) + ∑ i, gradientEnergy (b i) + WW a b selfRepulsion + 772.14
  have I:=(((HI.sum fun j=>(hi ((C.v (cc j)).mono' (ms e _) (bd E _))).mul (zz j)).sub ((hi (C.l F).i).mul (1.414*26.27))).add ((hi (C.l (f:=fun x=>ff ‖x-cc 0‖^2) (F.pow 2)).i).mul 1.0605)).sub ((rn A B).mul 15.79)
  --> I : HI (fun x => ∑ i, zz i * ((ss e (cc i) x)⁻¹ * rho a b x) - 1.414 * 26.27 * (ff ‖x - cc 0‖ * rho a b x) + 1.0605 * (ff ‖x - cc 0‖ ^ 2 * rho a b x) - 15.79 * rho a b x) ((((∑ i, zz i * ∫ (x : Space), (ss e (cc i) x)⁻¹ * rho a b x) - 1.414 * 26.27 * ∫ (x : Space), ff ‖x - cc 0‖ * rho a b x) + 1.0605 * ∫ (x : Space), ff ‖x - cc 0‖ ^ 2 * rho a b x) - 15.79 * 18)
  have K:=kin A B E cc hh dd (by intro j;fin_cases j;exacts [g0,g1 3 (by norm_num),g1 1 one_pos,g1 1 one_pos]) (V:=fun x=>(∑j,zz j*(ss e (cc j) x)⁻¹)-ww ‖x-cc 0‖-15.79) (I.eq fun x=>by simp only [Fin.sum_univ_four,ww];ring) (fun x=>by
   --> x : Space
   --> ⊢ 2 * (∑ j, zz j * (ss e (cc j) x)⁻¹ - ww ‖x - cc 0‖ - 15.79) ≤ ∑ j, (dd j (ss e (cc j) x) + 2 * (hh j (ss e (cc j) x) / ss e (cc j) x)) - (∑ j, hh j (ss e (cc j) x)) ^ 2
   have:=pt (fun j=>ss e (cc j) x) (fun j=>sp E _ _) (fun i j=>by linarith [sl E (cc i) x,sl E (cc j) x,norm_sub_rev x (cc i),norm_sub_le_norm_sub_add_norm_sub (cc i) x (cc j)])
   --> this : 2 * (∑ j, zz j * (ss e (cc j) x)⁻¹ - ww (ss e (cc 0) x) - 15.79) ≤ ∑ j, (dd j (ss e (cc j) x) + 2 * (hh j (ss e (cc j) x) / ss e (cc j) x)) - (∑ j, hh j (ss e (cc j) x)) ^ 2
   linarith [wm (norm_nonneg _) (sl E (cc 0) x)])
  --> K : (((∑ i, zz i * ∫ (x : Space), (ss e (cc i) x)⁻¹ * rho a b x) - 1.414 * 26.27 * ∫ (x : Space), ff ‖x - cc 0‖ * rho a b x) + 1.0605 * ∫ (x : Space), ff ‖x - cc 0‖ ^ 2 * rho a b x) - 15.79 * 18 ≤ ∑ i, gradientEnergy (a i) + ∑ i, gradientEnergy (b i)
  nlinarith only [K,R,sq_nonneg ((∫x,ff ‖x-cc 0‖*rho a b x)-26.27)])
 --> L : ∑ c, zz c * ∫ (x : Space), ‖x - cc c‖⁻¹ * rho a b x ≤ ∑ i, gradientEnergy (a i) + ∑ i, gradientEnergy (b i) + WW a b selfRepulsion + 772.14
 have V:=((HI.sum fun j=>(hi (C.v (cc j))).mul (zz j)).eq (g:=fun x=>(nuclei.map fun n=>n.1/‖x-n.2‖).sum*rho a b x) (fun x=>by simp [Fin.sum_univ_four,nuclei,cc,zz];ring)).2
 --> V : ∫ (x : Space), (fun x => (List.map (fun n => n.1 / ‖x - n.2‖) nuclei).sum * rho a b x) x = ∑ i, zz i * ∫ (x : Space), ‖x - cc i‖⁻¹ * rho a b x
 change _≤oneSpin a+oneSpin b+electrostatic nuclei (rho a b)
 --> ⊢ nuclearRepulsion nuclei - 772.14 ≤ oneSpin a + oneSpin b + electrostatic nuclei (rho a b)
 simp only [oneSpin,electrostatic,WW] at L ⊢;linarith
lemma nb (z l u:ℝ) (v:Space) (h:0<z ∧ 0<l ∧ 0<u ∧ l^2≤‖v‖^2 ∧ ‖v‖^2≤u^2):z/u≤z/‖v‖ ∧ z/‖v‖≤z/l:=by
 obtain ⟨a,b,c,d,e⟩:=h
 --> a : 0 < z;  b : 0 < l;  c : 0 < u;  d : l ^ 2 ≤ ‖v‖ ^ 2;  e : ‖v‖ ^ 2 ≤ u ^ 2
 have:l≤‖v‖:=by nlinarith [norm_nonneg v]
 have:0<‖v‖:=by linarith
 have:‖v‖≤u:=by nlinarith
 constructor <;> gcongr
lemma nr:17.37≤nuclearRepulsion nuclei ∧ nuclearRepulsion nuclei≤17.38:=by
 have n10:=nb 39 4.9689 4.9692 (cc 1-cc 0) (by simp [EuclideanSpace.real_norm_sq_eq,cc,Fin.sum_univ_three];/-> ⊢ 0 < 4.9689 ∧ 0 < 4.9692 ∧ 4.9689 ^ 2 ≤ (4.341 + 0.628) ^ 2 ∧ (4.341 + 0.628) ^ 2 ≤ 4.9692 ^ 2 -/ norm_num)
 --> n10 : 39 / 4.9692 ≤ 39 / ‖cc 1 - cc 0‖ ∧ 39 / ‖cc 1 - cc 0‖ ≤ 39 / 4.9689
 simp [cc] at n10
 --> n10 : 39 / 4.9692 ≤ 39 / ‖!₂[0, 0, 4.341] - !₂[0, 0, -0.628]‖ ∧ 39 / ‖!₂[0, 0, 4.341] - !₂[0, 0, -0.628]‖ ≤ 39 / 4.9689
 cases n10
 --> left✝ : 39 / 4.9692 ≤ 39 / ‖!₂[0, 0, 4.341] - !₂[0, 0, -0.628]‖
 --> right✝ : 39 / ‖!₂[0, 0, 4.341] - !₂[0, 0, -0.628]‖ ≤ 39 / 4.9689
 have n12:=nb 3 7.2106 7.2109 (cc 1-cc 2) (by simp [EuclideanSpace.real_norm_sq_eq,cc,Fin.sum_univ_three];/-> ⊢ 0 < 7.2106 ∧ 0 < 7.2109 ∧ 7.2106 ^ 2 ≤ 2.474 ^ 2 + (4.341 + 2.432) ^ 2 ∧ 2.474 ^ 2 + (4.341 + 2.432) ^ 2 ≤ 7.2109 ^ 2 -/ norm_num)
 --> n12 : 3 / 7.2109 ≤ 3 / ‖cc 1 - cc 2‖ ∧ 3 / ‖cc 1 - cc 2‖ ≤ 3 / 7.2106
 simp [cc] at n12
 --> n12 : 3 / 7.2109 ≤ 3 / ‖!₂[0, 0, 4.341] - !₂[0, 2.474, -2.432]‖ ∧ 3 / ‖!₂[0, 0, 4.341] - !₂[0, 2.474, -2.432]‖ ≤ 3 / 7.2106
 cases n12
 --> left✝ : 3 / 7.2109 ≤ 3 / ‖!₂[0, 0, 4.341] - !₂[0, 2.474, -2.432]‖
 --> right✝ : 3 / ‖!₂[0, 0, 4.341] - !₂[0, 2.474, -2.432]‖ ≤ 3 / 7.2106
 have n13:=nb 3 7.2106 7.2109 (cc 1-cc 3) (by simp [EuclideanSpace.real_norm_sq_eq,cc,Fin.sum_univ_three];norm_num)
 --> n13 : 3 / 7.2109 ≤ 3 / ‖cc 1 - cc 3‖ ∧ 3 / ‖cc 1 - cc 3‖ ≤ 3 / 7.2106
 simp [cc] at n13
 --> n13 : 3 / 7.2109 ≤ 3 / ‖!₂[0, 0, 4.341] - !₂[0, -2.474, -2.432]‖ ∧ 3 / ‖!₂[0, 0, 4.341] - !₂[0, -2.474, -2.432]‖ ≤ 3 / 7.2106
 cases n13
 --> left✝ : 3 / 7.2109 ≤ 3 / ‖!₂[0, 0, 4.341] - !₂[0, -2.474, -2.432]‖
 --> right✝ : 3 / ‖!₂[0, 0, 4.341] - !₂[0, -2.474, -2.432]‖ ≤ 3 / 7.2106
 have n02:=nb 13 3.0617 3.0620 (cc 0-cc 2) (by simp [EuclideanSpace.real_norm_sq_eq,cc,Fin.sum_univ_three];/-> ⊢ 0 < 3.0617 ∧ 0 < 3.0620 ∧ 3.0617 ^ 2 ≤ 2.474 ^ 2 + (-0.628 + 2.432) ^ 2 ∧ 2.474 ^ 2 + (-0.628 + 2.432) ^ 2 ≤ 3.0620 ^ 2 -/ norm_num)
 --> n02 : 13 / 3.0620 ≤ 13 / ‖cc 0 - cc 2‖ ∧ 13 / ‖cc 0 - cc 2‖ ≤ 13 / 3.0617
 simp [cc] at n02
 --> n02 : 13 / 3.0620 ≤ 13 / ‖!₂[0, 0, -0.628] - !₂[0, 2.474, -2.432]‖ ∧ 13 / ‖!₂[0, 0, -0.628] - !₂[0, 2.474, -2.432]‖ ≤ 13 / 3.0617
 cases n02
 --> left✝ : 13 / 3.0620 ≤ 13 / ‖!₂[0, 0, -0.628] - !₂[0, 2.474, -2.432]‖
 --> right✝ : 13 / ‖!₂[0, 0, -0.628] - !₂[0, 2.474, -2.432]‖ ≤ 13 / 3.0617
 have n03:=nb 13 3.0617 3.0620 (cc 0-cc 3) (by simp [EuclideanSpace.real_norm_sq_eq,cc,Fin.sum_univ_three];norm_num)
 --> n03 : 13 / 3.0620 ≤ 13 / ‖cc 0 - cc 3‖ ∧ 13 / ‖cc 0 - cc 3‖ ≤ 13 / 3.0617
 simp [cc] at n03
 --> n03 : 13 / 3.0620 ≤ 13 / ‖!₂[0, 0, -0.628] - !₂[0, -2.474, -2.432]‖ ∧ 13 / ‖!₂[0, 0, -0.628] - !₂[0, -2.474, -2.432]‖ ≤ 13 / 3.0617
 cases n03
 --> left✝ : 13 / 3.0620 ≤ 13 / ‖!₂[0, 0, -0.628] - !₂[0, -2.474, -2.432]‖
 --> right✝ : 13 / ‖!₂[0, 0, -0.628] - !₂[0, -2.474, -2.432]‖ ≤ 13 / 3.0617
 have n23:=nb 1 4.9479 4.9482 (cc 2-cc 3) (by simp [EuclideanSpace.real_norm_sq_eq,cc,Fin.sum_univ_three];/-> ⊢ 0 < 4.9479 ∧ 0 < 4.9482 ∧ 4.9479 ^ 2 ≤ (2.474 + 2.474) ^ 2 ∧ (2.474 + 2.474) ^ 2 ≤ 4.9482 ^ 2 -/ norm_num)
 --> n23 : 1 / 4.9482 ≤ 1 / ‖cc 2 - cc 3‖ ∧ 1 / ‖cc 2 - cc 3‖ ≤ 1 / 4.9479
 simp [cc] at n23
 --> n23 : 4.9482⁻¹ ≤ ‖!₂[0, 2.474, -2.432] - !₂[0, -2.474, -2.432]‖⁻¹ ∧ ‖!₂[0, 2.474, -2.432] - !₂[0, -2.474, -2.432]‖⁻¹ ≤ 4.9479⁻¹
 cases n23
 --> left✝ : 4.9482⁻¹ ≤ ‖!₂[0, 2.474, -2.432] - !₂[0, -2.474, -2.432]‖⁻¹
 --> right✝ : ‖!₂[0, 2.474, -2.432] - !₂[0, -2.474, -2.432]‖⁻¹ ≤ 4.9479⁻¹
 simp only [nuclearRepulsion,nuclei,List.map,List.sum_cons,List.sum_nil]
 norm_num at *
 --> left✝⁵ : 32500 / 4141 ≤ 39 / ‖!₂[0, 0, 4341 / 1000] - !₂[0, 0, -(157 / 250)]‖
 --> right✝⁵ : 39 / ‖!₂[0, 0, 4341 / 1000] - !₂[0, 0, -(157 / 250)]‖ ≤ 130000 / 16563
 --> left✝⁴ : 30000 / 72109 ≤ 3 / ‖!₂[0, 0, 4341 / 1000] - !₂[0, 1237 / 500, -(304 / 125)]‖
 --> right✝⁴ : 3 / ‖!₂[0, 0, 4341 / 1000] - !₂[0, 1237 / 500, -(304 / 125)]‖ ≤ 15000 / 36053
 --> left✝³ : 30000 / 72109 ≤ 3 / ‖!₂[0, 0, 4341 / 1000] - !₂[0, -(1237 / 500), -(304 / 125)]‖
 --> right✝³ : 3 / ‖!₂[0, 0, 4341 / 1000] - !₂[0, -(1237 / 500), -(304 / 125)]‖ ≤ 15000 / 36053
 --> left✝² : 6500 / 1531 ≤ 13 / ‖!₂[0, 0, -(157 / 250)] - !₂[0, 1237 / 500, -(304 / 125)]‖
 --> right✝² : 13 / ‖!₂[0, 0, -(157 / 250)] - !₂[0, 1237 / 500, -(304 / 125)]‖ ≤ 130000 / 30617
 --> left✝¹ : 6500 / 1531 ≤ 13 / ‖!₂[0, 0, -(157 / 250)] - !₂[0, -(1237 / 500), -(304 / 125)]‖
 --> right✝¹ : 13 / ‖!₂[0, 0, -(157 / 250)] - !₂[0, -(1237 / 500), -(304 / 125)]‖ ≤ 130000 / 30617
 --> left✝ : 5000 / 24741 ≤ ‖!₂[0, 1237 / 500, -(304 / 125)] - !₂[0, -(1237 / 500), -(304 / 125)]‖⁻¹
 --> right✝ : ‖!₂[0, 1237 / 500, -(304 / 125)] - !₂[0, -(1237 / 500), -(304 / 125)]‖⁻¹ ≤ 10000 / 49479
 --> ⊢ (long)
 constructor <;> linarith

def pP (y:ℝ):ℝ:=605*y^399 + 862*y^69 + 732*y^21 + 588*y^8 + 90*y^3 + 123*y
def pD (y:ℝ):ℝ:=241395*y^398 + 59478*y^68 + 15372*y^20 + 4704*y^7 + 270*y^2 + 123
lemma pd (y):HasDerivAt pP (pD y) y:=by
 have d:DifferentiableAt ℝ pP y:=by unfold pP;/-> ⊢ DifferentiableAt ℝ (fun y => 605 * y ^ 399 + 862 * y ^ 69 + 732 * y ^ 21 + 588 * y ^ 8 + 90 * y ^ 3 + 123 * y) y -/ fun_prop
 refine d.hasDerivAt.congr_deriv ?_
 --> ⊢ deriv pP y = pD y
 unfold pP pD
 --> ⊢ deriv (fun y => 605 * y ^ 399 + 862 * y ^ 69 + 732 * y ^ 21 + 588 * y ^ 8 + 90 * y ^ 3 + 123 * y) y = 241395 * y ^ 398 + 59478 * y ^ 68 + 15372 * y ^ 20 + 4704 * y ^ 7 + 270 * y ^ 2 + 123
 simp (disch:=fun_prop) only [deriv_fun_add,deriv_fun_sub,deriv_const_mul_field,deriv_pow_field,deriv_id'']
 --> ⊢ 605 * (↑399 * y ^ (399 - 1)) + 862 * (↑69 * y ^ (69 - 1)) + 732 * (↑21 * y ^ (21 - 1)) + 588 * (↑8 * y ^ (8 - 1)) + 90 * (↑3 * y ^ (3 - 1)) + deriv (HMul.hMul 123) y = …
 norm_num <;> ring
def Y (r:ℝ):=1-4*r^2
def F0 (r a b:ℝ):=r^2*(Y r*pP (Y r)*a)^2
def F1 (r a b:ℝ):=r*(Y r*pP (Y r)*a)^2
def F2 (r a b:ℝ):=32*r^4*((pP (Y r)+Y r*pD (Y r))*a+pP (Y r)*b)^2
def JQ (m k:ℕ):ℚ:=(2^k*k.factorial:ℕ)/((2^(m+1)*Nat.rec (motive:=fun _=>ℕ) (m+1) (fun j v=>(m+2*j+3)*v) k:ℕ):ℚ)
lemma jq (m k:ℕ):∫r in (0:ℝ)..1/2,r^m*Y r^k=(JQ m k:ℝ):=by
 induction k with
 --> ⊢ ∫ (r : ℝ) in 0..1 / 2, r ^ m * Y r ^ 0 = ↑(JQ m 0)
 | zero=>simp [JQ];/-> ⊢ (2 ^ (m + 1))⁻¹ / (↑m + 1) = (↑m + 1)⁻¹ * (2 ^ (m + 1))⁻¹ -/ field_simp
 | succ k h=>
  --> h : ∫ (r : ℝ) in 0..1 / 2, r ^ m * Y r ^ k = ↑(JQ m k)
  --> ⊢ ∫ (r : ℝ) in 0..1 / 2, r ^ m * Y r ^ (k + 1) = ↑(JQ m (k + 1))
  have e:(JQ m (k+1):ℝ)=2*(k+1)/(m+2*k+3)*JQ m k:=by
   simp only [JQ,Nat.factorial_succ];push_cast;simp only [div_eq_mul_inv,mul_inv];/-> ⊢ 2 ^ (k + 1) * ((↑k + 1) * ↑k.factorial) * ((2 ^ (m + 1))⁻¹ * ((↑m + 2 * ↑k + 3)⁻¹ * (↑(Nat.rec (m + 1) (fun j v => (m + 2 * j + 3) * v) k))⁻¹)) = 2 * (↑k + 1) * (↑m + 2 * ↑k + 3)⁻¹ * (2 ^ k * ↑k.factorial * ((2 ^ (m + 1))⁻¹ * (↑(Nat.rec (m + 1) (fun j v => (m + 2 * j + 3) * v) k))⁻¹)) -/ ring
  have i (k:ℕ) (c:ℝ):IntervalIntegrable (fun r=>c*(r^m*Y r^k)) volume 0 (1/2):=Continuous.intervalIntegrable (by unfold Y;fun_prop) _ _
  have d (r:ℝ):HasDerivAt (fun r=>r^(m+1)*Y r^(k+1)) ((m+2*k+3)*(r^m*Y r^(k+1))-2*(k+1)*(r^m*Y r^k)) r:=by
   unfold Y
   --> ⊢ HasDerivAt (fun r => r ^ (m + 1) * (1 - 4 * r ^ 2) ^ (k + 1)) ((↑m + 2 * ↑k + 3) * (r ^ m * (1 - 4 * r ^ 2) ^ (k + 1)) - 2 * (↑k + 1) * (r ^ m * (1 - 4 * r ^ 2) ^ k)) r
   exact ((hasDerivAt_pow (m+1) r).fun_mul ((((hasDerivAt_pow 2 r).const_mul 4).const_sub 1).fun_pow (k+1))).congr_deriv (by simp;/-> ⊢ (↑m + 1) * r ^ m * (1 - 4 * r ^ 2) ^ (k + 1) + -(r ^ (m + 1) * ((↑k + 1) * (1 - 4 * r ^ 2) ^ k * (4 * (2 * r)))) = … - … -/ ring)
  have t:=intervalIntegral.integral_eq_sub_of_hasDerivAt (fun r _=>d r) ((i _ _).sub (i _ _))
  --> t : ∫ (y : ℝ) in 0..1 / 2, (↑m + 2 * ↑k + 3) * (y ^ m * Y y ^ (k + 1)) - 2 * (↑k + 1) * (y ^ m * Y y ^ k) = (1 / 2) ^ (m + 1) * Y (1 / 2) ^ (k + 1) - 0 ^ (m + 1) * Y 0 ^ (k + 1)
  rw [intervalIntegral.integral_sub (i _ _) (i _ _),intervalIntegral.integral_const_mul,intervalIntegral.integral_const_mul,h,show Y (1/2)=0 by norm_num [Y],zero_pow k.succ_ne_zero,zero_pow m.succ_ne_zero] at t
  --> t : ((↑m + 2 * ↑k + 3) * ∫ (x : ℝ) in 0..1 / 2, x ^ m * Y x ^ (k + 1)) - 2 * (↑k + 1) * ↑(JQ m k) = (1 / 2) ^ (m + 1) * 0 - 0 * Y 0 ^ (k + 1)
  rw [e,div_mul_eq_mul_div,eq_div_iff (by positivity)];/-> ⊢ (∫ (r : ℝ) in 0..1 / 2, r ^ m * Y r ^ (k + 1)) * (↑m + 2 * ↑k + 3) = 2 * (↑k + 1) * ↑(JQ m k) -/ linarith
lemma pint (m:ℕ) (l:List (ℚ×ℕ)):∫r in (0:ℝ)..1/2,(l.map fun p:ℚ×ℕ=>(p.1:ℝ)*(r^m*Y r^p.2)).sum=(((l.map fun p:ℚ×ℕ=>p.1*JQ m p.2).sum:ℚ):ℝ):=by
 induction l with
 --> ⊢ ∫ (r : ℝ) in 0..1 / 2, (List.map … []).sum = ↑(List.map (fun p => p.1 * JQ m p.2) []).sum
 | nil=>simp
 | cons p l h=>
  --> p : ℚ × ℕ
  --> h : ∫ (r : ℝ) in 0..1 / 2, (List.map (fun p => ↑p.1 * (r ^ m * Y r ^ p.2)) l).sum = ↑(List.map (fun p => p.1 * JQ m p.2) l).sum
  --> ⊢ ∫ (r : ℝ) in 0..1 / 2, (List.map … (p :: l)).sum = ↑(List.map (fun p => p.1 * JQ m p.2) (p :: l)).sum
  simp only [List.map_cons,List.sum_cons]
  --> ⊢ ∫ (r : ℝ) in 0..1 / 2, ↑p.1 * (r ^ m * Y r ^ p.2) + (List.map … l).sum = ↑(p.1 * JQ m p.2 + (List.map (fun p => p.1 * JQ m p.2) l).sum)
  rw [intervalIntegral.integral_add (Continuous.intervalIntegrable (by unfold Y;fun_prop) _ _) ((continuous_list_sum _ (by intros;unfold Y;fun_prop)).intervalIntegrable _ _),h,intervalIntegral.integral_const_mul,jq,Rat.cast_add,Rat.cast_mul]
lemma iF0:∫r in (0:ℝ)..1/2,F0 r 1 0=125727541240048851951581…(661 characters)/904424718298156602946917…(657 characters):=by
 refine Eq.trans ?_ ((pint 2 [(366025, 800), (1043020, 470), (885720, 422), (711480, 409), (108900, 404), (148830, 402), (743044, 140), (1261968, 92), (1013712, 79), (155160, 74), (212052, 72), (535824, 44), (860832, 31), (131760, 26), (180072, 24), (345744, 18), (105840, 13), (144648, 11), (8100, 8), (22140, 6), (15129, 4)]).trans ((congrArg (Rat.cast:ℚ→ℝ) (a₂:=125727541240048851951581…(661 characters)/904424718298156602946917…(657 characters)) (by decide +kernel)).trans (by norm_num)))
 refine intervalIntegral.integral_congr fun r _=>?_
 simp only [F0,pP,pD,List.map,List.sum_cons,List.sum_nil];push_cast;ring
lemma iF1:∫r in (0:ℝ)..1/2,F1 r 1 0=413094987713924813632/23704644089906325 := …  -- left out, as it's much like another proof
lemma iF2:∫r in (0:ℝ)..1/2,F2 r 1 0=534233853968107091663405…(662 characters)/487841211688096591892579…(657 characters) := …  -- left out, as it's much like another proof

open Filter Topology
def ch:=Real.smoothTransition
@[fun_prop] lemma chs:ContDiff ℝ (⊤:ℕ∞) ch:=Real.smoothTransition.contDiff
@[fun_prop] lemma chc:Continuous ch:=chs.continuous
def cw (y:ℝ):=y*deriv ch y
@[fun_prop] lemma cwc:Continuous cw:=continuous_id.mul (chs.continuous_deriv (by simp))
lemma c0 {y:ℝ} (h:y≤0):ch y=0 ∧ cw y=0:=by
 refine ⟨Real.smoothTransition.zero_of_nonpos h,?_⟩
 --> ⊢ cw y = 0
 have:IsLocalMin ch y:=.of_forall fun z=>(Real.smoothTransition.zero_of_nonpos h).trans_le (Real.smoothTransition.nonneg z)
 simp [cw,this.deriv_eq_zero]
lemma c1 {y:ℝ} (h:1≤y):ch y=1 ∧ cw y=0:=by
 have e:=Real.smoothTransition.one_of_one_le h
 --> e : y.smoothTransition = 1
 have:IsLocalMax ch y:=.of_forall fun z=>(Real.smoothTransition.le_one z).trans e.ge
 exact ⟨e,by simp [cw,this.deriv_eq_zero]⟩
def II (F:ℝ→ℝ→ℝ→ℝ) (n:ℝ):=∫r in (0:ℝ)..1/2,F r (ch (n*Y r)) (cw (n*Y r))
lemma cvg (F:ℝ→ℝ→ℝ→ℝ) (h:Continuous fun p:ℝ×ℝ×ℝ=>F p.1 p.2.1 p.2.2):Tendsto (II F) atTop (𝓝 (∫r in (0:ℝ)..1/2,F r 1 0)):=by
 have k:Continuous fun p:ℝ×ℝ=>F p.1 (ch p.2) (cw p.2):=h.comp (f:=fun p:ℝ×ℝ=>(p.1,ch p.2,cw p.2)) (by fun_prop)
 obtain ⟨M,m⟩:=(isCompact_Icc (a:=((0,0):ℝ×ℝ)) (b:=(1/2,1))).exists_bound_of_continuousOn k.continuousOn
 --> M : ℝ;  m : ∀ x ∈ Set.Icc (0, 0) (1 / 2, 1), ‖F x.1 (ch x.2) (cw x.2)‖ ≤ M
 refine intervalIntegral.tendsto_integral_filter_of_dominated_convergence (fun _=>M) (.of_forall fun n=>(k.comp (f:=fun r=>(r,n*Y r)) (by unfold Y;fun_prop)).aestronglyMeasurable) ?_ (by simp) ?_
 --> ⊢ ∀ᶠ (n : ℝ) in atTop, ∀ᵐ (x : ℝ), x ∈ Set.uIoc 0 (1 / 2) → ‖F x (ch (n * Y x)) (cw (n * Y x))‖ ≤ M
 · filter_upwards [eventually_ge_atTop 0] with n N
   --> n : ℝ;  N : 0 ≤ n
   refine .of_forall fun r R=>?_
   --> r : ℝ;  R : r ∈ Set.uIoc 0 (1 / 2)  ⊢ ‖F r (ch (n * Y r)) (cw (n * Y r))‖ ≤ M
   rw [Set.uIoc_of_le (by norm_num)] at R
   --> R : r ∈ Set.Ioc 0 (1 / 2)
   rcases le_total (n*Y r) 1 with l|l
   --> l : n * Y r ≤ 1
   · exact m (r,n*Y r) ⟨⟨R.1.le,mul_nonneg N (by unfold Y;nlinarith [R.1,R.2])⟩,R.2,l⟩
   --> l : 1 ≤ n * Y r
   · simpa [c1 l,c1 le_rfl] using m (r,1) ⟨⟨R.1.le,zero_le_one⟩,R.2,le_rfl⟩
 --> ⊢ ∀ᵐ (x : ℝ), x ∈ Set.uIoc 0 (1 / 2) → Tendsto (fun n => F x (ch (n * Y x)) (cw (n * Y x))) atTop (𝓝 (F x 1 0))
 filter_upwards [Measure.ae_ne volume (1/2:ℝ)] with r e R
 --> r : ℝ;  e : r ≠ 1 / 2;  R : r ∈ Set.uIoc 0 (1 / 2)
 --> ⊢ Tendsto (fun n => F r (ch (n * Y r)) (cw (n * Y r))) atTop (𝓝 (F r 1 0))
 rw [Set.uIoc_of_le (by norm_num)] at R
 --> R : r ∈ Set.Ioc 0 (1 / 2)
 have p:0<Y r:=by unfold Y;/-> ⊢ 0 < 1 - 4 * r ^ 2 -/ nlinarith [R.1,lt_of_le_of_ne R.2 e]
 refine tendsto_const_nhds.congr' ?_
 --> ⊢ (fun x => F r 1 0) =ᶠ[atTop] fun n => F r (ch (n * Y r)) (cw (n * Y r))
 filter_upwards [eventually_ge_atTop (1/Y r)] with n N
 --> n : ℝ;  N : 1 / Y r ≤ n  ⊢ F r 1 0 = F r (ch (n * Y r)) (cw (n * Y r))
 simp [c1 ((div_le_iff₀ p).1 N)]
def VV:ℝ:=3*volume.real (Metric.ball (0:Space) 1)
lemma vp:0<VV:=mul_pos (by norm_num) (ENNReal.toReal_pos (Metric.measure_ball_pos _ _ one_pos).ne' measure_ball_lt_top.ne)
lemma radial (f:ℝ→ℝ) (F) (n k:ℝ) (N:0≤n) (z:∀r,F r 0 0=0) (h:∀r,0<r→ r^2*f r=k*F r (ch (n*Y r)) (cw (n*Y r))):∫x,f ‖x-cc 0‖=VV*k*II F n:=by
 rw [integral_sub_right_eq_self (fun x:Space=>f ‖x‖),integral_fun_norm_addHaar]
 --> ⊢ Module.finrank ℝ Space • volume.real (Metric.ball 0 1) • ∫ (y : ℝ) in Set.Ioi 0, y ^ (Module.finrank ℝ Space - 1) • f y = VV * k * II F n
 have:∫r in Set.Ioi 0,r^2*f r=k*II F n:=by
  rw [setIntegral_congr_fun measurableSet_Ioi h,integral_const_mul,II,intervalIntegral.integral_of_le (by norm_num)]
  --> ⊢ k * ∫ (a : ℝ) in Set.Ioi 0, F a (ch (n * Y a)) (cw (n * Y a)) ∂volume = k * ∫ (x : ℝ) in Set.Ioc 0 (1 / 2), F x (ch (n * Y x)) (cw (n * Y x)) ∂volume
  congr 1
  --> ⊢ ∫ (a : ℝ) in Set.Ioi 0, F a (ch (n * Y a)) (cw (n * Y a)) ∂volume = ∫ (x : ℝ) in Set.Ioc 0 (1 / 2), F x (ch (n * Y x)) (cw (n * Y x)) ∂volume
  refine setIntegral_eq_of_subset_of_forall_diff_eq_zero measurableSet_Ioi Set.Ioc_subset_Ioi_self fun r R=>?_
  --> r : ℝ;  R : r ∈ Set.Ioi 0 \ Set.Ioc 0 (1 / 2)  ⊢ F r (ch (n * Y r)) (cw (n * Y r)) = 0
  have:1/2<r:=not_le.1 fun l=>R.2 ⟨R.1,l⟩
  simp [c0 (mul_nonpos_of_nonneg_of_nonpos N (show Y r≤0 by unfold Y;nlinarith)),z]
 simp only [finrank_euclideanSpace_fin,smul_eq_mul,Nat.reduceSub,this,VV];/-> ⊢ 3 • (volume.real (Metric.ball 0 1) * (k * II F n)) = 3 * volume.real (Metric.ball 0 1) * k * II F n -/ ring
lemma core:∃u:Space→ℝ,ContDiff ℝ (⊤:ℕ∞) u ∧ (∀x,1<‖x-cc 0‖→u x=0) ∧ (∫x,u x^2)=1 ∧ 2.08*gradientEnergy u-26*(∫x,‖x-cc 0‖⁻¹*u x^2)+6.25<(-155.82):=by
 have a:=cvg F0 (by unfold F0 pP Y;/-> ⊢ Continuous fun p => p.1 ^ 2 * ((1 - 4 * p.1 ^ 2) * (605 * (1 - 4 * p.1 ^ 2) ^ 399 + 862 * (1 - 4 * p.1 ^ 2) ^ 69 + 732 * (1 - 4 * p.1 ^ 2) ^ 21 + 588 * (1 - 4 * p.1 ^ 2) ^ 8 + 90 * (1 - 4 * p.1 ^ 2) ^ 3 + 123 * (1 - 4 * p.1 ^ 2)) * p.2.1) ^ 2 -/ fun_prop)
 --> a : Tendsto (II F0) atTop (𝓝 (∫ (r : ℝ) in 0..1 / 2, F0 r 1 0))
 have b:=cvg F1 (by unfold F1 pP Y;/-> ⊢ Continuous fun p => p.1 * ((1 - 4 * p.1 ^ 2) * (605 * (1 - 4 * p.1 ^ 2) ^ 399 + 862 * (1 - 4 * p.1 ^ 2) ^ 69 + 732 * (1 - 4 * p.1 ^ 2) ^ 21 + 588 * (1 - 4 * p.1 ^ 2) ^ 8 + 90 * (1 - 4 * p.1 ^ 2) ^ 3 + 123 * (1 - 4 * p.1 ^ 2)) * p.2.1) ^ 2 -/ fun_prop)
 --> b : Tendsto (II F1) atTop (𝓝 (∫ (r : ℝ) in 0..1 / 2, F1 r 1 0))
 have c:=cvg F2 (by unfold F2 pP pD Y;fun_prop)
 --> c : Tendsto (II F2) atTop (𝓝 (∫ (r : ℝ) in 0..1 / 2, F2 r 1 0))
 rw [iF0] at a;rw [iF1] at b;rw [iF2] at c
 --> b : Tendsto (II F1) atTop (𝓝 (413094987713924813632 / 23704644089906325))
 obtain ⟨n,N,p,l⟩:=((eventually_ge_atTop 0).and ((a.eventually_const_lt (u:=0) (by norm_num)).and ((((c.const_mul 2.08).sub (b.const_mul 26)).mul (a.inv₀ (by norm_num))).eventually_lt_const (u:=(-155.82)-6.25) (by norm_num)))).exists
 --> n : ℝ;  N : 0 ≤ n;  p : 0 < II F0 n
 --> l : (2.08 * II F2 n - 26 * II F1 n) * (II F0 n)⁻¹ < -155.82 - 6.25
 clear a b c
 have v:=vp
 --> v : 0 < VV
 obtain ⟨k,K⟩:∃k:ℝ,VV*k^2=(II F0 n)⁻¹:=⟨√((II F0 n)⁻¹/VV),by rw [Real.sq_sqrt (by positivity)];/-> ⊢ VV * ((II F0 n)⁻¹ / VV) = (II F0 n)⁻¹ -/ field_simp⟩
 let g (y:ℝ):=k*(y*pP y*ch (n*y))
 let d (y:ℝ):=k*((pP y+y*pD y)*ch (n*y)+pP y*cw (n*y))
 have D (y):HasDerivAt g (d y) y:=((((hasDerivAt_id y).mul (pd y)).mul ((chs.differentiable (by simp) _).hasDerivAt.comp y ((hasDerivAt_id y).const_mul n))).const_mul k).congr_deriv (by dsimp [d,cw];/-> y : ℝ  ⊢ k * ((1 * pP y + y * pD y) * ch (n * y) + y * pP y * (deriv ch (n * y) * (n * 1))) = k * ((pP y + y * pD y) * ch (n * y) + pP y * (n * y * deriv ch (n * y))) -/ ring)
 refine ⟨fun x=>g (Y ‖x-cc 0‖),?_,?_,?_,?_⟩
 --> ⊢ ContDiff ℝ ↑⊤ fun x => g (Y ‖x - cc 0‖)
 · exact (show ContDiff ℝ (⊤:ℕ∞) g by unfold g pP;fun_prop).comp (contDiff_const.sub (contDiff_const.mul ((contDiff_id.sub contDiff_const).norm_sq ℝ)))
 --> ⊢ ∀ (x : Space), 1 < ‖x - cc 0‖ → (fun x => g (Y ‖x - cc 0‖)) x = 0
 · intro x h;/-> x : Space;  h : 1 < ‖x - cc 0‖ -/ simp [g,c0 (mul_nonpos_of_nonneg_of_nonpos N (show Y ‖x-cc 0‖≤0 by unfold Y;/-> ⊢ 1 - 4 * ‖x - cc 0‖ ^ 2 ≤ 0 -/ nlinarith))]
 --> ⊢ ∫ (x : Space), (fun x => g (Y ‖x - cc 0‖)) x ^ 2 = 1
 · rw [radial (fun r=>g (Y r)^2) F0 n (k^2) N (by simp [F0]) (by intros;simp only [g,F0];ring),K];/-> ⊢ (II F0 n)⁻¹ * II F0 n = 1 -/ field_simp
 --> ⊢ ((2.08 * gradientEnergy fun x => g (Y ‖x - cc 0‖)) - 26 * ∫ (x : Space), ‖x - cc 0‖⁻¹ * (fun x => g (Y ‖x - cc 0‖)) x ^ 2) + 6.25 < -155.82
 have T:gradientEnergy (fun x=>g (Y ‖x-cc 0‖))=VV*k^2*II F2 n:=by
  rw [←radial (fun r=>32*r^2*d (Y r)^2) F2 n (k^2) N (by simp [F2]) (by intros;simp only [d,F2];/-> a✝ : 0 < r✝  ⊢ r✝ ^ 2 * (32 * r✝ ^ 2 * (k * ((pP (Y r✝) + Y r✝ * pD (Y r✝)) * ch (n * Y r✝) + pP (Y r✝) * cw (n * Y r✝))) ^ 2) = k ^ 2 * (32 * r✝ ^ 4 * ((pP (Y r✝) + Y r✝ * pD (Y r✝)) * ch (n * Y r✝) + pP (Y r✝) * cw (n * Y r✝)) ^ 2) -/ ring)]
  --> ⊢ (gradientEnergy fun x => g (Y ‖x - cc 0‖)) = ∫ (x : Space), 32 * ‖x - cc 0‖ ^ 2 * d (Y ‖x - cc 0‖) ^ 2
  unfold gradientEnergy;congr 1;ext x
  --> x : Space  ⊢ ∑ k, (fderiv ℝ (fun x => g (Y ‖x - cc 0‖)) x) (EuclideanSpace.single k 1) ^ 2 / 2 = …
  have e:HasFDerivAt (fun x=>g (Y ‖x-cc 0‖)) _ x:=(D (Y ‖x-cc 0‖)).comp_hasFDerivAt (f:=fun x:Space=>Y ‖x-cc 0‖) x ((((hasFDerivAt_id x).sub_const (cc 0)).norm_sq.const_mul 4).const_sub 1)
  --> e : HasFDerivAt (fun x => g (Y ‖x - cc 0‖)) (d (Y ‖x - cc 0‖) • -(4 • 2 • (innerSL ℝ) (id x - cc 0) ∘SL ContinuousLinearMap.id ℝ Space)) x
  rw [e.fderiv,EuclideanSpace.real_norm_sq_eq];simp [Fin.sum_univ_three,EuclideanSpace.inner_single_right];/-> ⊢ (d (Y ‖x - cc 0‖) * (4 * (2 * (x.ofLp 0 - (cc 0).ofLp 0)))) ^ 2 / 2 + (d (Y ‖x - cc 0‖) * (4 * (2 * (x.ofLp 1 - (cc 0).ofLp 1)))) ^ 2 / 2 + (d (Y ‖x - cc 0‖) * (4 * (2 * (x.ofLp 2 - (cc 0).ofLp 2)))) ^ 2 / 2 = 32 * ((x.ofLp 0 - (cc 0).ofLp 0) ^ 2 + (x.ofLp 1 - (cc 0).ofLp 1) ^ 2 + (x.ofLp 2 - (cc 0).ofLp 2) ^ 2) * d (Y ‖x - cc 0‖) ^ 2 -/ ring
 rw [T,radial (fun r=>r⁻¹*g (Y r)^2) F1 n (k^2) N (by simp [F1]) (by intros;simp only [g,F1];field_simp),K];/-> ⊢ 2.08 * ((II F0 n)⁻¹ * II F2 n) - 26 * ((II F0 n)⁻¹ * II F1 n) + 6.25 < -155.82 -/ linarith
lemma pot {u:Space→ℝ} (U:ContDiff ℝ (⊤:ℕ∞) u) (S:HasCompactSupport u) (N:∫x,u x^2=1) (z:ℝ) (Z:0<z) (c:Space):(∫x,‖x-c‖⁻¹*u x^2)≤gradientEnergy u/z+z/2:=by
 have C:=(CC.mk U.continuous S).q
 --> C : CC fun x => u x ^ 2
 have ct:=U.continuous
 --> ct : Continuous u
 have T:Tendsto (fun e=>∫x,(ss e c x)⁻¹*u x^2) (𝓝[>] 0) (𝓝 (∫x,‖x-c‖⁻¹*u x^2)):=by
  refine tendsto_integral_filter_of_dominated_convergence _ (.of_forall fun e=>Measurable.aestronglyMeasurable (by unfold ss;fun_prop)) (eventually_nhdsWithin_of_forall fun e E=>?_) (C.v c) ?_
  --> e : ℝ;  E : e ∈ Set.Ioi 0  ⊢ ∀ᵐ (a : Space), ‖(ss e c a)⁻¹ * u a ^ 2‖ ≤ ‖a - c‖⁻¹ * u a ^ 2
  · filter_upwards [Measure.ae_ne volume c] with x h
    --> x : Space;  h : x ≠ c  ⊢ ‖(ss e c x)⁻¹ * u x ^ 2‖ ≤ ‖x - c‖⁻¹ * u x ^ 2
    have:=sp E c x
    --> this : 0 < ss e c x
    rw [Real.norm_of_nonneg (by positivity)]
    --> ⊢ (ss e c x)⁻¹ * u x ^ 2 ≤ ‖x - c‖⁻¹ * u x ^ 2
    exact mul_le_mul_of_nonneg_right (inv_anti₀ (norm_pos_iff.2 (sub_ne_zero.2 h)) (sl E c x)) (sq_nonneg _)
  --> ⊢ ∀ᵐ (a : Space), Tendsto (fun n => (ss n c a)⁻¹ * u a ^ 2) (𝓝[>] 0) (𝓝 (‖a - c‖⁻¹ * u a ^ 2))
  filter_upwards [Measure.ae_ne volume c] with x h
  --> x : Space;  h : x ≠ c  ⊢ Tendsto (fun n => (ss n c x)⁻¹ * u x ^ 2) (𝓝[>] 0) (𝓝 (‖x - c‖⁻¹ * u x ^ 2))
  have k:Continuous fun e=>ss e c x:=by unfold ss;fun_prop
  exact (((k.tendsto' 0 ‖x-c‖ (by simp [ss])).inv₀ (by simpa [sub_eq_zero] using h)).mul_const _).mono_left nhdsWithin_le_nhds
 refine le_of_tendsto T (eventually_nhdsWithin_of_forall fun e E=>?_)
 --> e : ℝ;  E : e ∈ Set.Ioi 0  ⊢ ∫ (x : Space), (ss e c x)⁻¹ * u x ^ 2 ≤ gradientEnergy u / z + z / 2
 obtain ⟨F,f,h⟩:=fld (h:=fun _=>z) (d:=fun _=>0) (fun s _=>⟨contDiffAt_const,hasDerivAt_const _ _,Z.le,by simpa using Z.le⟩) E c
 --> F : Space → Space;  f : ∀ (k : Fin 3), ContDiff ℝ 1 fun x => (F x).ofLp k
 --> h : ∀ (x : Space), ‖F x‖ ≤ z ∧ 0 + 2 * (z / ss e c x) ≤ ∑ k, (fderiv ℝ (fun x => (F x).ofLp k) x) (ee k)
 have R:=ric U S _ f
 --> R : ∫ (x : Space), (∑ k, ((fderiv ℝ (fun x => (F x).ofLp k) x) (ee k) - (F x).ofLp k ^ 2) / 2) * u x ^ 2 ≤ gradientEnergy u
 have i:Continuous fun x=>(ss e c x)⁻¹:=Continuous.inv₀ (by unfold ss;fun_prop) fun x=>(sp E c x).ne'
 have j:Continuous fun x=>∑k,(fderiv ℝ (fun x=>F x k) x (ee k)-F x k^2)/2:=continuous_finset_sum _ fun k _=>((((f k).continuous_fderiv (by simp)).clm_apply continuous_const).sub ((f k).continuous.pow 2)).div_const 2
 have L:=(((hi (C.l i).i).mul z).sub ((hi C.i).mul (z^2/2))).le (hi (C.l j).i) (fun x=>by
  --> x : Space
  --> ⊢ z * ((ss e c x)⁻¹ * u x ^ 2) - z ^ 2 / 2 * u x ^ 2 ≤ (∑ k, ((fderiv ℝ (fun x => (F x).ofLp k) x) (ee k) - (F x).ofLp k ^ 2) / 2) * u x ^ 2
  have a:=pow_le_pow_left₀ (norm_nonneg _) (h x).1 2
  --> a : ‖F x‖ ^ 2 ≤ z ^ 2
  have b:=(h x).2
  --> b : 0 + 2 * (z / ss e c x) ≤ ∑ k, (fderiv ℝ (fun x => (F x).ofLp k) x) (ee k)
  rw [←mul_assoc,←sub_mul];refine mul_le_mul_of_nonneg_right ?_ (sq_nonneg _)
  --> ⊢ z * (ss e c x)⁻¹ - z ^ 2 / 2 ≤ ∑ k, ((fderiv ℝ (fun x => (F x).ofLp k) x) (ee k) - (F x).ofLp k ^ 2) / 2
  simp only [EuclideanSpace.real_norm_sq_eq,Fin.sum_univ_three,div_eq_mul_inv] at a b ⊢;linarith)
 --> L : (z * ∫ (x : Space), (ss e c x)⁻¹ * u x ^ 2) - z ^ 2 / 2 * ∫ (x : Space), u x ^ 2 ≤ ∫ (x : Space), (∑ k, ((fderiv ℝ (fun x => (F x).ofLp k) x) (ee k) - (F x).ofLp k ^ 2) / 2) * u x ^ 2
 rw [N] at L;rw [←sub_le_iff_le_add,le_div_iff₀ Z];/-> L : … - z ^ 2 / 2 * 1 ≤ …  ⊢ ((∫ (x : Space), (ss e c x)⁻¹ * u x ^ 2) - z / 2) * z ≤ gradientEnergy u -/ linarith
lemma pair {f g:Space→ℝ} (F:CC f) (G:CC g) (p:∀x,0≤f x) (q:∀x,0≤g x) (m:ℝ) (h:∀c,∫x,‖x-c‖⁻¹*g x≤ m):∃v,HI (fun p:Space×Space=>f p.1*(‖p.2-p.1‖⁻¹*g p.2)) v ∧ v≤(∫x,f x)*m:=by
 have a:=F.c;have b:=G.c
 --> a : Continuous f;  b : Continuous g
 have I:Integrable fun p:Space×Space=>f p.1*(‖p.2-p.1‖⁻¹*g p.2):=by
  refine (F.add G).j.1.mono' (Measurable.aestronglyMeasurable (by fun_prop)) (.of_forall fun ⟨x,y⟩=>?_)
  --> x✝ : Space × Space;  x y : Space
  --> ⊢ ‖f (x, y).1 * (‖(x, y).2 - (x, y).1‖⁻¹ * g (x, y).2)‖ ≤ (f (x, y).1 + g (x, y).1) * (f (x, y).2 + g (x, y).2) * ‖(x, y).1 - (x, y).2‖⁻¹
  have:=p x;have:=p y;have:=q x;have:=q y
  --> this✝² : 0 ≤ f x;  this✝¹ : 0 ≤ f y;  this✝ : 0 ≤ g x;  this : 0 ≤ g y
  dsimp only
  --> ⊢ ‖f x * (‖y - x‖⁻¹ * g y)‖ ≤ (f x + g x) * (f y + g y) * ‖x - y‖⁻¹
  rw [Real.norm_of_nonneg (by positivity),norm_sub_rev,mul_comm _ (g y),←mul_assoc];/-> ⊢ f x * g y * ‖x - y‖⁻¹ ≤ (f x + g x) * (f y + g y) * ‖x - y‖⁻¹ -/ gcongr <;> linarith
 refine ⟨_,⟨I,integral_prod _ I⟩,?_⟩
 --> ⊢ ∫ (x : Space) (y : Space), f (x, y).1 * (‖(x, y).2 - (x, y).1‖⁻¹ * g (x, y).2) ≤ (∫ (x : Space), f x) * m
 rw [←integral_mul_const]
 --> ⊢ ∫ (x : Space) (y : Space), f (x, y).1 * (‖(x, y).2 - (x, y).1‖⁻¹ * g (x, y).2) ≤ ∫ (a : Space), f a * m
 refine integral_mono I.integral_prod_left (F.i.mul_const m) fun x=>?_
 --> x : Space  ⊢ ∫ (y : Space), f (x, y).1 * (‖(x, y).2 - (x, y).1‖⁻¹ * g (x, y).2) ≤ f x * m
 simp only [integral_const_mul];/-> ⊢ f x * ∫ (a : Space), ‖a - x‖⁻¹ * g a ≤ f x * m -/ exact mul_le_mul_of_nonneg_left (h x) (p x)
lemma thin:∃a:Orb,AreOrbitals a ∧ ∑i,gradientEnergy (a i)<1e-12:=by
 obtain ⟨a,A⟩:=exo
 --> a : Orb;  A : AreOrbitals a
 have c:Continuous fun t:ℝ=>t^2*∑i,gradientEnergy (a i):=by fun_prop
 obtain ⟨t,T,l⟩:=((c.tendsto 0).eventually_lt_const (u:=1e-12) (by norm_num)).exists_gt
 --> t : ℝ;  T : 0 < t;  l : t ^ 2 * ∑ i, gradientEnergy (a i) < 1e-12
 obtain ⟨k,K⟩:∃k:ℝ,k^2=t^3:=⟨_,Real.sq_sqrt (by positivity)⟩
 let b:Orb:=fun i x=>k*a i (t • x)
 refine ⟨b,⟨fun i=>⟨contDiff_const.mul ((A.1 i).1.comp (contDiff_const_smul t)),((A.1 i).2.comp_smul T.ne').mul_left⟩,fun i j=>?_⟩,?_⟩
 --> i j : Fin 9  ⊢ ∫ (r : Space), b i r * b j r = if i = j then 1 else 0
 · rw [←A.2,←sci T (fun x=>a i x*a j x),←K];congr 1;ext x;simp only [b];ring
 --> ⊢ ∑ i, gradientEnergy (b i) < 1e-12
 have g (i):gradientEnergy (b i)=t^2*gradientEnergy (a i):=by
  unfold gradientEnergy;symm;rw [←sci T,←integral_const_mul];congr 1;ext x
  --> x : Space
  --> ⊢ t ^ 2 * (t ^ 3 * ∑ k, (fderiv ℝ (a i) (t • x)) (EuclideanSpace.single k 1) ^ 2 / 2) = ∑ k, (fderiv ℝ (b i) x) (EuclideanSpace.single k 1) ^ 2 / 2
  have d:HasFDerivAt (b i) _ x:=(((A.1 i).1.differentiable (by simp) (t • x)).hasFDerivAt.comp x ((hasFDerivAt_id x).const_smul t)).const_mul k
  --> d : HasFDerivAt (b i) (k • fderiv ℝ (a i) (t • x) ∘SL (t • ContinuousLinearMap.id ℝ Space)) x
  rw [d.fderiv,←K];simp [Fin.sum_univ_three];ring
 simpa only [g,←Finset.mul_sum] using l
lemma far:∃a:Orb,AreOrbitals a ∧ (∀i,gradientEnergy (a i)≤1e-12) ∧ ∀i x,‖x-cc 0‖≤1→a i x=0:=by
 obtain ⟨a,A,l⟩:=thin
 --> a : Orb;  A : AreOrbitals a;  l : ∑ i, gradientEnergy (a i) < 1e-12
 obtain ⟨R,h⟩:=(isCompact_iUnion fun i=>(A.1 i).2).isBounded.exists_norm_le
 --> R : ℝ;  h : ∀ x ∈ ⋃ i, tsupport (a i), ‖x‖ ≤ R
 obtain ⟨v,V⟩:=NormedSpace.exists_lt_norm ℝ Space (R+1)
 --> v : Space;  V : R + 1 < ‖v‖
 refine ⟨fun i x=>a i (x+(v-cc 0)),⟨fun i=>⟨(A.1 i).1.comp (by fun_prop),(A.1 i).2.comp_homeomorph (Homeomorph.addRight _)⟩,fun i j=>(integral_add_right_eq_self (fun x=>a i x*a j x) _).trans (A.2 i j)⟩,fun i=>?_,fun i x X=>?_⟩
 --> i : Fin 9  ⊢ gradientEnergy ((fun i x => a i (x + (v - cc 0))) i) ≤ 1e-12
 · refine le_trans (le_of_eq ?_) ((Finset.single_le_sum (f:=fun i=>gradientEnergy (a i)) (fun j _=>by unfold gradientEnergy;positivity) (Finset.mem_univ i)).trans l.le)
   --> ⊢ gradientEnergy ((fun i x => a i (x + (v - cc 0))) i) = gradientEnergy (a i)
   simp only [gradientEnergy,fderiv_comp_add_right]
   --> ⊢ ∫ (r : Space), ∑ x, (fderiv ℝ (a i) (r + (v - cc 0))) (EuclideanSpace.single x 1) ^ 2 / 2 = ∫ (r : Space), ∑ k, (fderiv ℝ (a i) r) (EuclideanSpace.single k 1) ^ 2 / 2
   exact integral_add_right_eq_self (fun x=>∑k,fderiv ℝ (a i) x (EuclideanSpace.single k 1)^2/2) _
 --> i : Fin 9;  x : Space;  X : ‖x - cc 0‖ ≤ 1  ⊢ (fun i x => a i (x + (v - cc 0))) i x = 0
 by_contra n
 --> n : ¬(fun i x => a i (x + (v - cc 0))) i x = 0  ⊢ False
 have b:=h _ (Set.mem_iUnion.2 ⟨i,subset_tsupport (a i) n⟩)
 --> b : ‖x + (v - cc 0)‖ ≤ R
 have c:=norm_sub_le (x+(v-cc 0)) (x-cc 0)
 --> c : ‖x + (v - cc 0) - (x - cc 0)‖ ≤ ‖x + (v - cc 0)‖ + ‖x - cc 0‖
 rw [show x+(v-cc 0)-(x-cc 0)=v by abel] at c;/-> c : ‖v‖ ≤ ‖x + (v - cc 0)‖ + ‖x - cc 0‖ -/ linarith
lemma uppB:∃a:Orb,AreOrbitals a ∧ hartreeFock nuclei a a<nuclearRepulsion nuclei+(-155.82)+0.01:=by
 obtain ⟨u,U,z,N,E⟩:=core
 --> u : Space → ℝ;  U : ContDiff ℝ (↑⊤) u;  z : ∀ (x : Space), 1 < ‖x - cc 0‖ → u x = 0
 --> N : ∫ (x : Space), u x ^ 2 = 1
 --> E : (2.08 * gradientEnergy u - 26 * ∫ (x : Space), ‖x - cc 0‖⁻¹ * u x ^ 2) + 6.25 < -155.82
 obtain ⟨b,B,t,w⟩:=far
 --> b : Orb;  B : AreOrbitals b;  t : ∀ (i : Fin 9), gradientEnergy (b i) ≤ 1e-12
 --> w : ∀ (i : Fin 9) (x : Space), ‖x - cc 0‖ ≤ 1 → b i x = 0
 have S:HasCompactSupport u:=.intro (isCompact_closedBall (cc 0) 1) fun x h=>z x (by simpa [dist_eq_norm] using h)
 have d (i x):u x*b i x=0:=by rcases le_or_gt ‖x-cc 0‖ 1 with h|h;simp [w i x h];/-> h : 1 < ‖x - cc 0‖ -/ simp [z x h]
 let a:Orb:=Fin.cons u fun i=>b i.succ
 have a0:a 0=u:=rfl
 have a1 (i:Fin 8):a i.succ=b i.succ:=rfl
 clear_value a
 have A:AreOrbitals a:=by
  refine ⟨fun i=>?_,fun i j=>?_⟩
  --> i : Fin 9  ⊢ ContDiff ℝ (↑⊤) (a i) ∧ HasCompactSupport (a i)
  · cases i using Fin.cases;rw [a0];exact ⟨U,S⟩;rw [a1];/-> i✝ : Fin 8  ⊢ ContDiff ℝ (↑⊤) (b i✝.succ) ∧ HasCompactSupport (b i✝.succ) -/ exact B.1 _
  --> i j : Fin 9  ⊢ ∫ (r : Space), a i r * a j r = if i = j then 1 else 0
  cases i using Fin.cases <;> cases j using Fin.cases <;> simp only [a0,a1]
  --> ⊢ ∫ (r : Space), u r * u r = if True then 1 else 0
  · simpa [sq] using N
  --> i✝ : Fin 8  ⊢ ∫ (r : Space), u r * b i✝.succ r = if 0 = i✝.succ then 1 else 0
  · simp [d,(Fin.succ_ne_zero _).symm]
  --> i✝ : Fin 8  ⊢ ∫ (r : Space), b i✝.succ r * u r = if i✝.succ = 0 then 1 else 0
  · simp [mul_comm _ (u _),d]
  --> i✝¹ i✝ : Fin 8  ⊢ ∫ (r : Space), b i✝¹.succ r * b i✝.succ r = if i✝¹.succ = i✝.succ then 1 else 0
  exact B.2 _ _
 have C:=(CC.mk U.continuous S).q
 --> C : CC fun x => u x ^ 2
 have nn (a x):0≤rho a a x:=by unfold rho;/-> ⊢ 0 ≤ ∑ i, a i x ^ 2 + ∑ i, a i x ^ 2 -/ positivity
 obtain ⟨v,V,l⟩:=pair C C (fun _=>sq_nonneg _) (fun _=>sq_nonneg _) _ (pot U S N 12.5 (by norm_num))
 --> v : ℝ;  V : HI (fun p => u p.1 ^ 2 * (‖p.2 - p.1‖⁻¹ * u p.2 ^ 2)) v
 --> l : v ≤ (∫ (x : Space), u x ^ 2) * (gradientEnergy u / 12.5 + 12.5 / 2)
 obtain ⟨q,Q,m⟩:=pair (rc A A) (rc B B) (nn a) (nn b) 1e-4 (fun c=>by
  --> c : Space  ⊢ ∫ (x : Space), ‖x - c‖⁻¹ * rho b b x ≤ 1e-4
  rw [(((HI.sum fun i=>hi ((oc B i).q.v c)).mul 2).eq (g:=fun x=>‖x-c‖⁻¹*rho b b x) (fun x=>by rw [←Finset.mul_sum,rho];ring)).2]
  --> ⊢ 2 * ∑ i, ∫ (x : Space), ‖x - c‖⁻¹ * b i x ^ 2 ≤ 1e-4
  have k (i):∫x,‖x-c‖⁻¹*b i x^2≤2e-6:=(pot (B.1 i).1 (B.1 i).2 (by simpa [sq] using B.2 i i) 1e-6 (by norm_num) c).trans (by have:=t i;norm_num at this ⊢;/-> i : Fin 9;  this : gradientEnergy (b i) ≤ 1 / 1000000000000  ⊢ gradientEnergy (b i) / (1 / 1000000) + 1 / 2000000 ≤ 1 / 500000 -/ linarith)
  have:=Finset.sum_le_sum (s:=.univ) fun i _=>k i
  --> this : ∑ i, ∫ (x : Space), ‖x - c‖⁻¹ * b i x ^ 2 ≤ ∑ i, 2e-6
  norm_num at this;/-> this : ∑ i, ∫ (x : Space), ‖x - c‖⁻¹ * b i x ^ 2 ≤ 9 / 500000 -/ linarith)
 --> q : ℝ;  Q : HI (fun p => rho a a p.1 * (‖p.2 - p.1‖⁻¹ * rho b b p.2)) q
 --> m : q ≤ (∫ (x : Space), rho a a x) * 1e-4
 have Q':HI (fun p:Space×Space=>rho a a p.2*(‖p.1-p.2‖⁻¹*rho b b p.1)) q:=⟨Q.1.swap,(integral_prod_swap _).trans Q.2⟩
 let s (x):=2*∑i:Fin 8,b i.succ x^2
 have s0 (x):0≤ s x:=by positivity
 have r (x):rho a a x=2*u x^2+s x:=by simp only [rho,Fin.sum_univ_succ (n:=8),a0,a1,s];/-> ⊢ u x ^ 2 + ∑ x_1, b x_1.succ x ^ 2 + (u x ^ 2 + ∑ x_1, b x_1.succ x ^ 2) = 2 * u x ^ 2 + 2 * ∑ i, b i.succ x ^ 2 -/ ring
 have s1 (x):s x≤rho b b x:=by simp only [rho,Fin.sum_univ_succ (n:=8),s];/-> ⊢ 2 * ∑ i, b i.succ x ^ 2 ≤ b 0 x ^ 2 + ∑ i, b i.succ x ^ 2 + (b 0 x ^ 2 + ∑ i, b i.succ x ^ 2) -/ nlinarith [sq_nonneg (b 0 x)]
 have W:=(pw A A (fun p=>‖p.1-p.2‖⁻¹) (fun f=>2*selfRepulsion f) (fun _ h=>h.j)).le (((V.mul 2).add Q).add Q') (fun ⟨x,y⟩=>by
  --> x✝ : Space × Space;  x y : Space
  --> ⊢ PP a a (x, y).1 (x, y).2 * ‖(x, y).1 - (x, y).2‖⁻¹ ≤ 2 * (u (x, y).1 ^ 2 * (‖(x, y).2 - (x, y).1‖⁻¹ * u (x, y).2 ^ 2)) + rho a a (x, y).1 * (‖(x, y).2 - (x, y).1‖⁻¹ * rho b b (x, y).2) + rho a a (x, y).2 * (‖(x, y).1 - (x, y).2‖⁻¹ * rho b b (x, y).1)
  have k:u x^2*u y^2≤(∑i,a i x*a i y)^2:=by
   by_cases h:u x=0
   --> h : u x = 0
   · simp [h,sq_nonneg]
   --> h : ¬u x = 0
   have e (i):b i x=0:=(mul_eq_zero.1 (d i x)).resolve_left h
   simp [Fin.sum_univ_succ (n:=8),a0,a1,e,mul_pow]
  have j:PP a a x y≤2*u x^2*u y^2+rho a a x*rho b b y+rho a a y*rho b b x:=by
   have e:=mul_le_mul_of_nonneg_left (s1 y) (nn a x)
   --> e : rho a a x * s y ≤ rho a a x * rho b b y
   have f:=mul_le_mul_of_nonneg_left (s1 x) (nn a y)
   --> f : rho a a y * s x ≤ rho a a y * rho b b x
   simp only [PP,r] at e f ⊢;/-> e : (2 * u x ^ 2 + s x) * s y ≤ (2 * u x ^ 2 + s x) * rho b b y;  f : (2 * u y ^ 2 + s y) * s x ≤ (2 * u y ^ 2 + s y) * rho b b x  ⊢ (2 * u x ^ 2 + s x) * (2 * u y ^ 2 + s y) - (∑ i, a i x * a i y) ^ 2 - (∑ i, a i x * a i y) ^ 2 ≤ 2 * u x ^ 2 * u y ^ 2 + (2 * u x ^ 2 + s x) * rho b b y + (2 * u y ^ 2 + s y) * rho b b x -/ linarith [mul_nonneg (s0 x) (s0 y)]
  dsimp only;rw [norm_sub_rev y x];/-> ⊢ PP a a x y * ‖x - y‖⁻¹ ≤ 2 * (u x ^ 2 * (‖x - y‖⁻¹ * u y ^ 2)) + rho a a x * (‖x - y‖⁻¹ * rho b b y) + rho a a y * (‖x - y‖⁻¹ * rho b b x) -/ linarith [mul_le_mul_of_nonneg_right j (inv_nonneg.2 (norm_nonneg (x-y)))])
 --> W : (WW a a fun f => 2 * selfRepulsion f) ≤ 2 * v + q + q
 have I:=(HI.sum fun j=>(hi ((rc A A).v (cc j))).mul (zz j)).eq (g:=fun x=>(nuclei.map fun n=>n.1/‖x-n.2‖).sum*rho a a x) (fun x=>by simp [Fin.sum_univ_four,nuclei,cc,zz];/-> x : Space  ⊢ 13 * (‖x - !₂[0, 0, -0.628]‖⁻¹ * rho a a x) + 3 * (‖x - !₂[0, 0, 4.341]‖⁻¹ * rho a a x) + ‖x - !₂[0, 2.474, -2.432]‖⁻¹ * rho a a x + ‖x - !₂[0, -2.474, -2.432]‖⁻¹ * rho a a x = (3 / ‖x - !₂[0, 0, 4.341]‖ + (13 / ‖x - !₂[0, 0, -0.628]‖ + (‖x - !₂[0, 2.474, -2.432]‖⁻¹ + ‖x - !₂[0, -2.474, -2.432]‖⁻¹))) * rho a a x -/ ring)
 --> I : HI (fun x => (List.map (fun n => n.1 / ‖x - n.2‖) nuclei).sum * rho a a x) (∑ i, zz i * ∫ (x : Space), ‖x - cc i‖⁻¹ * rho a a x)
 have L:=((hi (C.v (cc 0))).mul 26).le (hi I.1) (fun x=>by
  --> x : Space
  --> ⊢ 26 * (‖x - cc 0‖⁻¹ * u x ^ 2) ≤ (List.map (fun n => n.1 / ‖x - n.2‖) nuclei).sum * rho a a x
  have k:0≤(nuclei.map fun n=>n.1/‖x-n.2‖).sum-13/‖x-cc 0‖:=by
   simp only [nuclei,cc,List.map,List.sum_cons,List.sum_nil,Matrix.cons_val_zero];ring_nf;/-> ⊢ 0 ≤ ‖x - !₂[0, 0, 4341 / 1000]‖⁻¹ * 3 + ‖x - !₂[0, 1237 / 500, -304 / 125]‖⁻¹ + ‖x - !₂[0, -1237 / 500, -304 / 125]‖⁻¹ -/ positivity
  have e:=mul_nonneg k (nn a x)
  --> e : 0 ≤ ((List.map (fun n => n.1 / ‖x - n.2‖) nuclei).sum - 13 / ‖x - cc 0‖) * rho a a x
  rw [div_eq_mul_inv 13] at e
  --> e : 0 ≤ ((List.map (fun n => n.1 / ‖x - n.2‖) nuclei).sum - 13 * ‖x - cc 0‖⁻¹) * rho a a x
  rw [r] at e ⊢;/-> e : 0 ≤ ((List.map (fun n => n.1 / ‖x - n.2‖) nuclei).sum - 13 * ‖x - cc 0‖⁻¹) * (2 * u x ^ 2 + s x)  ⊢ 26 * (‖x - cc 0‖⁻¹ * u x ^ 2) ≤ (List.map (fun n => n.1 / ‖x - n.2‖) nuclei).sum * (2 * u x ^ 2 + s x) -/ linarith [mul_nonneg (s0 x) (inv_nonneg.2 (norm_nonneg (x-cc 0)))])
 --> L : 26 * ∫ (x : Space), ‖x - cc 0‖⁻¹ * u x ^ 2 ≤ ∫ (x : Space), (List.map (fun n => n.1 / ‖x - n.2‖) nuclei).sum * rho a a x
 have T:∑i,gradientEnergy (a i)≤gradientEnergy u+1e-6:=by
  have:=Finset.sum_le_sum (s:=.univ) fun (i:Fin 8) _=>t i.succ
  --> this : ∑ i, gradientEnergy (b i.succ) ≤ ∑ i, 1e-12
  simp only [Fin.sum_univ_succ (n:=8),a0,a1];norm_num at this;/-> this : ∑ i, gradientEnergy (b i.succ) ≤ 1 / 125000000000  ⊢ gradientEnergy u + ∑ x, gradientEnergy (b x.succ) ≤ gradientEnergy u + 1e-6 -/ linarith
 refine ⟨a,A,?_⟩
 --> ⊢ hartreeFock nuclei a a < nuclearRepulsion nuclei + -155.82 + 1e-2
 change oneSpin a+oneSpin a+electrostatic nuclei (rho a a)<_
 --> ⊢ oneSpin a + oneSpin a + electrostatic nuclei (rho a a) < nuclearRepulsion nuclei + -155.82 + 1e-2
 rw [N] at l;rw [(rn A A).2] at m;norm_num at l
 --> m : q ≤ 18 * 1e-4;  l : v ≤ gradientEnergy u / (25 / 2) + 25 / 4
 simp only [oneSpin,electrostatic,WW,←Finset.mul_sum] at W ⊢;/-> W : 2 * selfRepulsion (rho a a) - 2 * ∑ i, ∑ i_1, selfRepulsion (a i * a i_1) - 2 * ∑ i, ∑ i_1, selfRepulsion (a i * a i_1) ≤ 2 * v + q + q  ⊢ ∑ i, gradientEnergy (a i) - ∑ i, ∑ j, selfRepulsion (a i * a j) + (∑ i, gradientEnergy (a i) - ∑ i, ∑ j, selfRepulsion (a i * a j)) + (nuclearRepulsion nuclei + selfRepulsion (rho a a) - ∫ (r : Space), (List.map (fun n => n.1 / ‖r - n.2‖) nuclei).sum * rho a a r) < … -/ linarith
theorem main : Facts → Claim (-754.77) ∧ ¬Claim (-138.43) := by
 intro _
 --> a✝ : Facts
 obtain ⟨a,A,l⟩:=uppB
 --> a : Orb;  A : AreOrbitals a;  l : hartreeFock nuclei a a < nuclearRepulsion nuclei + -155.82 + 1e-2
 have k:∀E∈{E|∃a b:Orb,AreOrbitals a ∧ AreOrbitals b ∧ E=hartreeFock nuclei a b},-754.77≤E:=by
  rintro _ ⟨a,b,A,B,rfl⟩;/-> A✝ : AreOrbitals a✝;  l : hartreeFock nuclei a✝ a✝ < nuclearRepulsion nuclei + -155.82 + 1e-2;  b : Orb;  B : AreOrbitals b  ⊢ -754.77 ≤ hartreeFock nuclei a b -/ linarith [low A B,nr.1]
 refine ⟨le_csInf ⟨_,a,a,A,A,rfl⟩ k,?_⟩
 --> ⊢ ¬Claim (-138.43)
 have:quantity≤hartreeFock nuclei a a:=csInf_le ⟨_,k⟩ ⟨a,a,A,A,rfl⟩
 unfold Claim;/-> ⊢ ¬-138.43 ≤ quantity -/ linarith [nr.2]
```
